# Energy of the molecule BNH₂O (SMILES B1NO1): bounds proved in Lean

## Problem

I want rigorous lower and upper bounds on the ground-state energy of the molecule BNH₂O (SMILES B1NO1), in hartree. It has 22 electrons, whose total spin is free. The Hamiltonian is the nonrelativistic Coulomb one, with fixed point nuclei, and the energy includes their repulsion. The Lean file below gives their positions in bohr.

## Result

The exact value is between -159.415 and -155.579. The bounds differ by 2.4% of the size of the lower one.

## The claim in Lean 4

```lean
import Mathlib

open MeasureTheory

abbrev Space := EuclideanSpace ℝ (Fin 3)

/-- `N` quantum particles: their masses, their potential energy, and a condition on their wave function. -/
structure Particles (N : ℕ) where
  mass : Fin N → ℝ
  potential : (Fin N → Space) → ℝ
  Allowed : ((Fin N → Space) → ℝ) → Prop

def Particles.IsState {N : ℕ} (S : Particles N) (ψ : (Fin N → Space) → ℝ) : Prop :=
  ContDiff ℝ (⊤ : ℕ∞) ψ ∧ HasCompactSupport ψ ∧ S.Allowed ψ ∧ ∫ x, ψ x ^ 2 = 1

noncomputable def kinetic {N : ℕ} (mass : Fin N → ℝ) (ψ : (Fin N → Space) → ℝ)
    (x : Fin N → Space) : ℝ :=
  ∑ i, ∑ k, fderiv ℝ ψ x (Pi.single i (EuclideanSpace.single k 1)) ^ 2 / (2 * mass i)

noncomputable def Particles.energy {N : ℕ} (S : Particles N) (ψ : (Fin N → Space) → ℝ) : ℝ :=
  ∫ x, (kinetic S.mass ψ x + S.potential x * ψ x ^ 2)

noncomputable def Particles.groundEnergy {N : ℕ} (S : Particles N) : ℝ :=
  sInf (S.energy '' {ψ | S.IsState ψ})

/-- The Pauli principle for electrons, of which the first `up` have spin up and the rest spin down. -/
def Pauli {N : ℕ} (up : ℕ) (ψ : (Fin N → Space) → ℝ) : Prop :=
  ∀ i j : Fin N, i ≠ j → (i.val < up ↔ j.val < up) → ∀ x, ψ (x ∘ Equiv.swap i j) = -ψ x

/-- The Coulomb energy of electrons at `x`, among nuclei given as (charge, position). -/
noncomputable def coulomb {N : ℕ} (nuclei : List (ℝ × Space)) (x : Fin N → Space) : ℝ :=
  ∑ i, ((∑ j ∈ Finset.Iio i, 1 / ‖x i - x j‖) - (nuclei.map fun n => n.1 / ‖x i - n.2‖).sum)

/-- The Coulomb repulsion of the nuclei, with each pair counted once. -/
noncomputable def nuclearRepulsion : List (ℝ × Space) → ℝ
  | [] => 0
  | n :: rest => (rest.map fun m => n.1 * m.1 / ‖n.2 - m.2‖).sum + nuclearRepulsion rest

/-- `N` electrons, `up` of them with spin up, among fixed nuclei. -/
noncomputable def molecule (N up : ℕ) (nuclei : List (ℝ × Space)) : Particles N where
  mass _ := 1
  potential x := coulomb nuclei x + nuclearRepulsion nuclei
  Allowed := Pauli up

/-- The same particles, with a further condition on their wave function. -/
def Particles.restrict {N : ℕ} (S : Particles N) (P : ((Fin N → Space) → ℝ) → Prop) : Particles N :=
  { S with Allowed := fun ψ => S.Allowed ψ ∧ P ψ }

/-- The same particles, with `V` added to their potential energy. -/
def Particles.perturb {N : ℕ} (S : Particles N) (V : (Fin N → Space) → ℝ) : Particles N :=
  { S with potential := fun x => S.potential x + V x }

/-- The energy levels, by the min-max principle. They are counted from 0, with multiplicity. -/
noncomputable def Particles.level {N : ℕ} (S : Particles N) (k : ℕ) : ℝ :=
  sInf {E | ∃ ψ : Fin (k + 1) → (Fin N → Space) → ℝ, ∀ c : Fin (k + 1) → ℝ, ∑ a, c a ^ 2 = 1 →
    S.IsState (∑ a, c a • ψ a) ∧ S.energy (∑ a, c a • ψ a) ≤ E}

noncomputable def mean {N : ℕ} (f ψ : (Fin N → Space) → ℝ) : ℝ :=
  ∫ x, f x * ψ x ^ 2

/-- The value of `A` in the ground state, or its least value if there are several: the lower limit of
`A ψ` as the energy of `ψ` tends to the lowest. -/
noncomputable def Particles.groundValue {N : ℕ} (S : Particles N) (A : ((Fin N → Space) → ℝ) → ℝ) : ℝ :=
  sSup {a | ∃ ε > 0, ∀ ψ, S.IsState ψ → S.energy ψ ≤ S.groundEnergy + ε → a ≤ A ψ}

noncomputable def nuclei : List (ℝ × Space) :=
  [(5, !₂[-0.049, -1.051, -1.08]), (7, !₂[0.257, -0.437, 1.495]), (8, !₂[-0.017, 1.397, -0.631]),
   (1, !₂[-0.127, -2.56, -2.637]), (1, !₂[-1.289, -0.305, 2.621])]

noncomputable def quantity : ℝ :=
  (molecule 22 11 nuclei).groundEnergy

def Claim (bound : ℝ) : Prop :=
  bound ≤ quantity
```

## Numerical facts

These assertions were checked in ball arithmetic. The proof assumes them, as the proposition `Facts` about exact real numbers, with their definitions in the namespace `Numerics`. A body of `...` stands for an array in the certificate.

```python
# Left out here: 93 repetitive lines, which define qm_gauss_derivative, qm_gauss_coefficient, qm_boys_down, qm_hermite_coulomb, qm_expansion, qm_product, qm_overlap, qm_slopes, qm_triple, qm_cell, qm_below_gaussian, qm_below_shell and more.

pc = pi * sqrt(pi)
def o0(s: Real, d: Real) -> Real:
    return exp(-d / s) / (s * sqrt(s) * pc)
def oo(n: Nat, s: Real, d: Real) -> Real:
    return o0(s, d) if n == 0 else o0(s, d) * (6 / s - 4 * d / s**2) if n == 1 else o0(s, d) * (60 / s**2 - 80 * d / s**3 + 16 * d**2 / s**4)
def cf(s: Real, d: Real) -> Real:
    return erf(1 / sqrt(s) * sqrt(d)) / sqrt(d) if 0.000000001 < d else 2 * (1 / sqrt(s)) / sqrt(pi) * boys(0, (1 / sqrt(s))**2 * d)
def nZ(a: Nat) -> Real:
    return real(5) if a == 0 else real(7) if a == 1 else real(8) if a == 2 else real(1)
def sel(k: Nat, x: Real, y: Real, z: Real) -> Real:
    return x if k == 0 else y if k == 1 else z
@table(5, 3)
def nX(a: Nat, k: Nat) -> Real:
    return sel(k, -0.049, -1.051, -1.08) if a == 0 else sel(k, 0.257, -0.437, 1.495) if a == 1 else sel(k, -0.017, 1.397, -0.631) if a == 2 else sel(k, -0.127, -2.56, -2.637) if a == 3 else sel(k, -1.289, -0.305, 2.621)
enuc = sum(nZ(a) * nZ(b) / sqrt(sum((nX(a,k) - nX(b,k))**2 for k in range(3))) for a in range(5) for b in range(a))
def dl(i: Nat, j: Nat) -> Real:
    return real(1) if i == j else real(0)
def hw(i: Nat, j: Nat, x: Real) -> Real:
    return x / 2 if i == j else x
@table(200)
def tri(i: Nat) -> Nat:
    return 0 if i == 0 else tri(i - 1) + i
def pk(i: Nat, j: Nat) -> Nat:
    return tri(max(i, j)) + min(i, j)
@table(12000)
def pa(u: Nat) -> Nat:
    return sum((1 if tri(i + 1) <= u else 0) for i in range(160))
@table(12000)
def pb(u: Nat) -> Nat:
    return u - tri(pa(u))
assert all(pa(tri(i) + j) == i for i in range(150) for j in range(i+1))
def bcl(c: Real, s: Real, r: Real, t: Real, k: Nat) -> Real:
    return qm_below_gaussian(c * o0(s, 0), 1 / s, 7, r, t, k)
def mesh(i: Nat) -> Real:
    return real(0) if i % 4000 == 0 else exp(i / 200 - 14) if i < 3400 else exp(i / 40 - 82)
def qq(a: Nat, k: Nat) -> Real: ...
w0 = 1 / (2 * 0.36**2)
def wv(k: Nat) -> Real:
    return w0 + (0.3 if k == 0 else 2)
def nc() -> Nat: ...
def gc_(i: Nat, k: Nat) -> Real: ...
@table(nc(), 4)
def gc(i: Nat, k: Nat) -> Real:
    return exp(gc_(i,3)) if k == 3 else gc_(i,k)
def Cc(p: Nat, i: Nat) -> Real: ...
def hh(p: Nat, q: Nat) -> Real: ...
def ke(s: Real, d: Real) -> Real:
    return oo(1, s, d) / 2

def mn(e: Nat) -> Nat: ...
def ms(e: Nat, k: Nat) -> Real: ...
def mc(e: Nat, k: Nat) -> Real: ...
def me(i: Nat) -> Real:
    return 0.06 * (1.001**i - 1)
assert all(0 <= ms(e,k) and 0 <= mc(e,k) for e in range(2) for k in range(mn(e)))
assert all(0 < mn(e) and ms(e,0) == 0 and 1 <= (me(30000) + 0.06) * mc(e,0) for e in range(2))
assert all(1 <= (me(i) + 0.06) * sum(mc(e,k) * exp(-(ms(e,k) * me(i + 1) / 2)) for k in range(mn(e))) for e in range(2) for i in range(30000))
def gm(e: Nat, n: Nat, s: Real, d: Real) -> Real:
    return sum(mc(e,k) * oo(n, s + ms(e,k), d) for k in range(mn(e)))

def nl() -> Nat: ...
def gl_(i: Nat, k: Nat) -> Real: ...
@table(nl(), 4)
def gl(i: Nat, k: Nat) -> Real:
    return exp(gl_(i,3)) if k == 3 else gl_(i,k)
def lv(j: Nat) -> Real: ...
def nvs() -> Nat: ...
def vsi(j: Nat) -> Nat: ...
def vsc(j: Nat) -> Real: ...
def vsl(j: Nat) -> Real: ...
@table(nvs(), 4)
def vsg(j: Nat, k: Nat) -> Real:
    return exp(vsl(j)) if k == 3 else nX(vsi(j) % 5, k)
def vsb(c: Real, a: Nat, r: Real, t: Real, k: Nat) -> Real:
    return sum(bcl(c * (vsc(j) if vsi(j) % 5 == a else 0), vsg(j,3), r, t, k) for j in range(nvs()))
def nvc() -> Nat: ...
def vci(j: Nat) -> Nat: ...
def vcc(j: Nat) -> Real: ...
def vcl(j: Nat) -> Real: ...
@table(nvc(), 4)
def vcg(j: Nat, k: Nat) -> Real:
    return exp(vcl(j)) if k == 3 else nX(vci(j) % 5, k)
def vcb(c: Real, a: Nat, r: Real, t: Real, k: Nat) -> Real:
    return sum(bcl(c * (vcc(j) if vci(j) % 5 == a else 0), vcg(j,3), r, t, k) for j in range(nvc()))
nt = nl() + nvc()
@table(nt, 4)
def tg(j: Nat, k: Nat) -> Real:
    return gl(j,k) if j < nl() else vcg(j - nl(), k)
@table(2, nt)
def tc(e: Nat, j: Nat) -> Real:
    return ((-lv(j) if e == 0 else lv(j) * gl(j,3)) if j < nl() else (vcc(j - nl()) if e == 0 else 0)) * o0(tg(j,3), 0)
def tB(e: Nat) -> Real:
    return 0.1 if e == 0 else 0.55
@table(nt)
def ti(j: Nat) -> Real:
    return 1 / tg(j,3)
def gap(x: Real, h: Real) -> Real:
    return max(0, abs(x) - h)**2
def md(j: Nat, x: Real, y: Real, z: Real, h: Real) -> Real:
    return (gap(x - tg(j,0), h) + gap(y - tg(j,1), h) + gap(z - tg(j,2), h)) * ti(j)
def fb(e: Nat, j: Nat, x: Real, y: Real, z: Real, h: Real) -> Real:
    return tc(e,j) * exp(-md(j, x, y, z, h)) if 0 < tc(e,j) else 0
def bx(i: Nat) -> Real:
    return real(i) - 19 / 2
def flag(e: Nat, b: Nat, j: Nat) -> Nat:
    return (1 if (0.0001 < fb(e, j, bx(b // 20 // 20), bx(b // 20 % 20), bx(b % 20), 1 / 2) if 0 < tc(e,j) else tc(e,j) < 0 and md(j, bx(b // 20 // 20), bx(b // 20 % 20), bx(b % 20), 1 / 2) < 6.1) else 0)
@table(2, 8000, nt)
def fl(e: Nat, b: Nat, j: Nat) -> Nat:
    return flag(e,b,j)
@table(2, 8000)
def cnt(e: Nat, b: Nat) -> Nat:
    return sum(fl(e,b,j) for j in range(nt))
def nx(e: Nat, b: Nat, k: Nat) -> Nat:
    return 0 if k == 0 else k - 1 if fl(e, b, k - 1) == 1 else nx(e, b, k - 1)
@table(2, 8000, 800)
def nb(e: Nat, b: Nat, i: Nat) -> Nat:
    return nx(e, b, nt) if i == 0 else nx(e, b, nb(e, b, i - 1))
assert all(nb(e,b,i) < nt and all(nb(e,b,i) != nb(e,b,j) for j in range(i)) for e in range(2) for b in range(8000) for i in range(cnt(e,b)))
@table(2, 8000)
def rest(e: Nat, b: Nat) -> Real:
    return sum(fb(e, j, bx(b // 20 // 20), bx(b // 20 % 20), bx(b % 20), 1 / 2) for j in range(nt)) - sum(fb(e, nb(e,b,i), bx(b // 20 // 20), bx(b // 20 % 20), bx(b % 20), 1 / 2) for i in range(cnt(e,b)))
def qd(j: Nat, x: Real, y: Real, z: Real) -> Real:
    return ((x - tg(j,0))**2 + (y - tg(j,1))**2 + (z - tg(j,2))**2) * ti(j)
def ex1(t: Real) -> Real:
    return exp(t) - t
def mode(j: Nat, q: Real, h: Real) -> Nat:
    return 1 if q < 9 and 9 * h * h < tg(j,3) else 0
def slp(e: Nat, j: Nat, m: Nat, q: Real) -> Real:
    return tc(e,j) * exp(-q) if m == 1 else 0
def cst(e: Nat, j: Nat, m: Nat, v: Real, x: Real, y: Real, z: Real, h: Real) -> Real:
    return v * (ex1(2 * h * (abs(x - tg(j,0)) + abs(y - tg(j,1)) + abs(z - tg(j,2))) * ti(j)) if 0 < tc(e,j) else 1 - 3 * h * h * ti(j)) if m == 1 else fb(e, j, x, y, z, h)
def bnd(e: Nat, b: Nat, x: Real, y: Real, z: Real, h: Real) -> Real:
    @table(cnt(e,b))
    def q(i: Nat) -> Real:
        return qd(nb(e,b,i), x, y, z)
    @table(cnt(e,b))
    def m(i: Nat) -> Nat:
        return mode(nb(e,b,i), q(i), h)
    @table(cnt(e,b))
    def v(i: Nat) -> Real:
        return slp(e, nb(e,b,i), m(i), q(i))
    def g(k: Nat, t: Real) -> Real:
        return sum((v(i) * ti(nb(e,b,i)) * (t - tg(nb(e,b,i),k)) if m(i) == 1 else 0) for i in range(cnt(e,b)))
    return rest(e,b) + sum(cst(e, nb(e,b,i), m(i), v(i), x, y, z, h) for i in range(cnt(e,b))) + 2 * h * (abs(g(0, x)) + abs(g(1, y)) + abs(g(2, z)))
def sub(x: Real, h: Real, i: Nat) -> Real:
    return x - h / 2 if i == 0 else x + h / 2
def cell(e: Nat, b: Nat, n: Nat, x: Real, y: Real, z: Real, h: Real) -> Nat:
    return 1 if n == 0 else 0 if bnd(e, b, x, y, z, h) <= tB(e) else sum(cell(e, b, n - 1, sub(x,h,i), sub(y,h,j), sub(z,h,k), h / 2) for i in range(2) for j in range(2) for k in range(2))
assert all(cell(e, b, 24, bx(b // 20 // 20), bx(b // 20 % 20), bx(b % 20), 1 / 2) == 0 for b in range(8000) for e in range(2))
assert all(sum(max(tc(e,j), 0) * exp(-(gap(10, abs(tg(j,k))) * ti(j))) for j in range(nt)) <= tB(e) for e in range(2) for k in range(3))
def sob(c: Real, a: Nat, r: Real, t: Real, k: Nat) -> Real:
    return sum(qm_below_soft(c * qq(a,j), 1 / sqrt(w0 + wv(j)), 7, r, t, k) for j in range(2))
def ra1(a: Nat, r: Real, t: Real, k: Nat) -> Real:
    return qm_below_poles(0, nZ(a), 7, r, t, k) + sob(-1, a, r, t, k) + vsb(-1, a, r, t, k)
def ra2(a: Nat, r: Real, t: Real, k: Nat) -> Real:
    return qm_below_poles(nZ(a) / 10000, -7 * nZ(a), 7, r, t, k) + sob(7, a, r, t, k) + vsb(6, a, r, t, k) + vcb(1, a, r, t, k)
assert all(-0.0002 <= ra1(a, mesh(i), mesh(i + 1), 0) + sum(min(0, ra1(a, mesh(i), mesh(i + 1), k + 1)) for k in range(7)) for a in range(5) for i in range(4000))
assert all(-0.002 <= ra2(a, mesh(i), mesh(i + 1), 0) + sum(min(0, ra2(a, mesh(i), mesh(i + 1), k + 1)) for k in range(7)) for a in range(5) for i in range(4000))

assert all(0 <= lv(j) for j in range(nl()))
def nf() -> Nat: ...
def FF(k: Nat, j: Nat) -> Real: ...
@table(nl(), nl())
def R1h(i: Nat, j: Nat) -> Real:
    return gm(0, 0, gl(i,3) + gl(j,3), ((gl(i,0) - gl(j,0))**2 + (gl(i,1) - gl(j,1))**2 + (gl(i,2) - gl(j,2))**2)) if j <= i else 0
@table(nl())
def R1e(i: Nat) -> Real:
    return abs(0.000001 / (lv(i) + 0.000000000000000000000001))
@table(nl(), nl())
def R1(i: Nat, j: Nat) -> Real:
    return R1h(max(i,j), min(i,j)) + (R1e(i) if i == j else 0)
@table(nl(), nl())
def RV(i: Nat, j: Nat) -> Real:
    return R1(i,j) * lv(j)
@table(nl(), nf())
def RF(i: Nat, k: Nat) -> Real:
    return sum(R1(i,j) * FF(k,j) for j in range(nl()))
def S1(i: Nat, j: Nat) -> Real:
    return sum(RV(i,k) * R1(j,k) for k in range(nl())) - sum(RF(i,k) * RF(j,k) for k in range(nf()))
def tl(i: Nat, j: Nat, x: Real) -> Real:
    return x if i == j else 2 * x
assert psd(nl(), lambda i, j: R1(i,j) - (tl(i, j, S1(i,j)) if j <= i else 0) / 0.28 - (0.0000000000001 if i == j else 0))
def nw() -> Nat: ...
def gw_(i: Nat, k: Nat) -> Real: ...
@table(nw(), 4)
def gw(i: Nat, k: Nat) -> Real:
    return exp(gw_(i,3)) if k == 3 else gw_(i,k)
def XX(k: Nat, i: Nat) -> Real: ...
def YY(k: Nat, l: Nat) -> Real: ...
npl = nl() + nc()
nk = 70 + nf()
@table(npl, 4)
def gp(j: Nat, k: Nat) -> Real:
    return gl(j,k) if j < nl() else gc(j - nl(), k)
@table(nk, npl)
def FA(k: Nat, j: Nat) -> Real:
    return (0 if j < nl() else Cc(k, j - nl())) if k < 70 else (FF(k - 70, j) if j < nl() else 0)
ni = npl + nw()
def na(i: Nat) -> Nat:
    return 1 if i < npl else 2 + nvs()
def an(i: Nat, a: Nat) -> Nat:
    return 0 if i < npl else 1 if a == 0 else 0
@table(ni, 2+nvs())
def ac(i: Nat, a: Nat) -> Real:
    return real(1) if i < npl else (1 / 2 if a == 0 else 0.143) if a < 2 else -(vsc(a - 2) * o0(gw(i - npl,3) + vsg(a - 2,3), ((gw(i - npl,0) - vsg(a - 2,0))**2 + (gw(i - npl,1) - vsg(a - 2,1))**2 + (gw(i - npl,2) - vsg(a - 2,2))**2)))
@table(ni, 2+nvs(), 4)
def ag(i: Nat, a: Nat, k: Nat) -> Real:
    return gp(i,k) if i < npl else gw(i - npl, k) if a < 2 else (gw(i - npl,k) * vsg(a - 2,3) + (vsg(a - 2,k) * gw(i - npl,3) if k < 3 else 0)) / (gw(i - npl,3) + vsg(a - 2,3))
@table(ni, ni)
def G2h(i: Nat, j: Nat) -> Real:
    return sum(ac(i,a) * sum(ac(j,b) * gm(1, an(i,a) + an(j,b), ag(i,a,3) + ag(j,b,3), ((ag(i,a,0) - ag(j,b,0))**2 + (ag(i,a,1) - ag(j,b,1))**2 + (ag(i,a,2) - ag(j,b,2))**2)) for b in range(na(j))) for a in range(na(i))) if j <= i else 0
@table(ni, ni)
def G2(i: Nat, j: Nat) -> Real:
    return G2h(max(i,j), min(i,j))
@table(nk, ni)
def CF(k: Nat, i: Nat) -> Real:
    return -sum(YY(k,l) * FA(l,i) for l in range(nk)) if i < npl else XX(k, i - npl)
@table(nk, ni)
def GC(k: Nat, i: Nat) -> Real:
    return sum(CF(k,j) * G2(i,j) for j in range(ni))
@table(nw(), nw(), 4)
def wm(i: Nat, j: Nat, k: Nat) -> Real:
    return (gw(i,k) * gw(j,3) + (gw(j,k) * gw(i,3) if k < 3 else 0)) / (gw(i,3) + gw(j,3))
@table(nw(), nw())
def Tw(i: Nat, j: Nat) -> Real:
    return ke(gw(i,3) + gw(j,3), ((gw(i,0) - gw(j,0))**2 + (gw(i,1) - gw(j,1))**2 + (gw(i,2) - gw(j,2))**2)) + o0(gw(i,3) + gw(j,3), ((gw(i,0) - gw(j,0))**2 + (gw(i,1) - gw(j,1))**2 + (gw(i,2) - gw(j,2))**2)) * ((sum(vsc(l) * o0(wm(i,j,3) + vsg(l,3), ((wm(i,j,0) - vsg(l,0))**2 + (wm(i,j,1) - vsg(l,1))**2 + (wm(i,j,2) - vsg(l,2))**2)) for l in range(nvs())) - 7 * sum(nZ(a) * cf(wm(i,j,3), ((wm(i,j,0) - nX(a,0))**2 + (wm(i,j,1) - nX(a,1))**2 + (wm(i,j,2) - nX(a,2))**2)) - sum(qq(a,k) * cf(wm(i,j,3) + (w0 + wv(k)), ((wm(i,j,0) - nX(a,0))**2 + (wm(i,j,1) - nX(a,1))**2 + (wm(i,j,2) - nX(a,2))**2)) for k in range(2)) for a in range(5)) + 0.851) / 6)
@table(nk, nw())
def TX(k: Nat, i: Nat) -> Real:
    return sum(XX(k,j) * Tw(i,j) for j in range(nw()))
@table(nw(), npl)
def Sp(i: Nat, j: Nat) -> Real:
    return o0(gp(j,3) + gw(i,3), ((gp(j,0) - gw(i,0))**2 + (gp(j,1) - gw(i,1))**2 + (gp(j,2) - gw(i,2))**2))
@table(nw(), nk)
def SF(i: Nat, l: Nat) -> Real:
    return sum(FA(l,j) * Sp(i,j) for j in range(npl))
@table(nk, nk)
def Bm(k: Nat, l: Nat) -> Real:
    return dl(k,l) - sum(XX(k,i) * SF(i,l) for i in range(nw()))
assert psd(nk, lambda a, b: sum(XX(a,i) * TX(b,i) for i in range(nw())) + 2 * sum(YY(a,l) * Bm(b,l) for l in range(nk)) - 1 / 0.152 * sum(CF(a,i) * GC(b,i) for i in range(ni)) - sum(Bm(a, 70 + l) * Bm(b, 70 + l) for l in range(nf())) - (hh(a,b) if a < 70 and b < 70 else 0))

def rk(e: Nat) -> Nat: ...
def Lh0(k: Nat, i: Nat) -> Nat: ...
def Ll0(k: Nat, i: Nat) -> Nat: ...
def Lh1(k: Nat, i: Nat) -> Nat: ...
def Ll1(k: Nat, i: Nat) -> Nat: ...
def Lh2(k: Nat, i: Nat) -> Nat: ...
def Ll2(k: Nat, i: Nat) -> Nat: ...
def Lh3(k: Nat, i: Nat) -> Nat: ...
def Ll3(k: Nat, i: Nat) -> Nat: ...

def Lsc(e: Nat, i: Nat) -> Real: ...
@table(4, 4901, rk(0))
def LL(e: Nat, i: Nat, k: Nat) -> Nat:
    return (256 * Lh0(k,i) + Ll0(k,i) if e == 0 else 256 * Lh1(k,i) + Ll1(k,i) if e == 1 else (256 * Lh2(k,i) + Ll2(k,i) if e == 2 else 256 * Lh3(k,i) + Ll3(k,i)) if i < 2485 else 0) if k < rk(e) else 0
@table(4, 4901)
def Ls(e: Nat, i: Nat) -> Nat:
    return sum(LL(e,i,k) for k in range(rk(e)))
@table(4, 4901, 4901)
def Ld(e: Nat, i: Nat, j: Nat) -> Nat:
    return sum(LL(e,i,k) * LL(e,j,k) for k in range(rk(e))) if j <= i and (e < 2 or i < 2485) else 0
def Gr(e: Nat, i: Nat, j: Nat) -> Real:
    return Lsc(e,i) * Lsc(e,j) * (real(Ld(e, max(i,j), min(i,j)) + rk(e) * 32896 * 32896) - real(32896 * (Ls(e,i) + Ls(e,j))))
def XG(e: Nat, p: Nat, q: Nat, r: Nat, s: Nat) -> Real:
    return Gr(e, p * 70 + q, r * 70 + s)
def sg(p: Nat, q: Nat) -> Real:
    return real(1) if q < p else -1 if p < q else 0
def pq(p: Nat, q: Nat) -> Nat:
    return pk(p,q) % 2485
def XQ(p: Nat, q: Nat, r: Nat, s: Nat) -> Real:
    return Gr(2, pq(p,q), pq(r,s)) + sg(p,q) * sg(r,s) * Gr(3, pq(p,q), pq(r,s))
def XC(p: Nat, q: Nat) -> Real: ...
def XH(p: Nat, q: Nat) -> Real: ...
def lam() -> Real: ...
assert psd(70, lambda p, q: XC(p,q))
assert psd(70, lambda p, q: XH(p,q))
def ZZ(p: Nat, q: Nat, r: Nat, s: Nat) -> Real:
    return XG(0,p,r,s,q) - 2 * XG(1,p,s,r,q) - XG(1,p,r,s,q) + XQ(p,q,r,s) - dl(q,s) * XC(p,r)
@table(70, 70)
def hS(a: Nat, b: Nat) -> Real:
    return sum(XG(0,a,c,b,c) + 3 * XG(1,a,c,b,c) - 2 * XQ(c,a,c,b) - 2 * XQ(a,c,b,c) + XQ(c,a,b,c) + XQ(a,c,c,b) for c in range(70)) + 2 * Gr(0, a * 70 + b, 4900) + 21 * XC(a,b) - XH(a,b) - dl(a,b) * abs(lam())
cS = Gr(0, 4900, 4900) + sum(4 * XQ(a,b,a,b) - 2 * XQ(a,b,b,a) for a in range(70) for b in range(70)) + 2 * sum(XH(a,a) for a in range(70)) + 22 * abs(lam())

assert nc() <= 150
def nr() -> Nat: ...
def ra(k: Nat) -> Real: ...
def rc(k: Nat) -> Real: ...
def ng() -> Nat: ...
def wa(k: Nat) -> Real: ...
def wc(k: Nat) -> Real: ...
assert all(0 <= ra(k) for k in range(nr()))
assert all(0 <= wa(k) and 0 <= wc(k) for k in range(ng()))
def wp1(r: Real, t: Real, k: Nat) -> Real:
    return qm_below_poles(0, 1, 7, r, t, k) + qm_below_soft(-1, 1 / sqrt(w0 + w0), 7, r, t, k) + sum(qm_below_gaussian(-wc(j), wa(j), 7, r, t, k) for j in range(ng()))
def bg(c: Real, a: Real, r: Real, t: Real, k: Nat) -> Real:
    return (c if k == 0 else 0) if a == 0 else qm_below_gaussian(c, a, 7, r, t, k)
def wp2(r: Real, t: Real, k: Nat) -> Real:
    return sum(bg(wc(j) * rc(l), wa(j) + ra(l), r, t, k) for j in range(ng()) for l in range(nr()))
assert all(-0.003 <= wp1(mesh(i), mesh(i + 1), 0) + sum(min(0, wp1(mesh(i), mesh(i + 1), k + 1)) for k in range(7)) for i in range(4000))
assert all(1 <= wp2(mesh(i), mesh(i + 1), 0) + sum(min(0, wp2(mesh(i), mesh(i + 1), k + 1)) for k in range(7)) for i in range(4000))
def r1(f: Real, c: Real, t: Real) -> Real:
    return c * exp(t / f) / (f * sqrt(f))
@table(nr())
def rn(k: Nat) -> Real:
    return -ra(k)
def ker(s: Real, d: Real) -> Real:
    return sum(r1(1 + ra(k) * s, rc(k), rn(k) * d) for k in range(nr()))

@table(tri(nc()))
def Ek(u: Nat) -> Real:
    return hw(pa(u), pb(u), o0(gc(pa(u),3) + gc(pb(u),3), ((gc(pa(u),0) - gc(pb(u),0))**2 + (gc(pa(u),1) - gc(pb(u),1))**2 + (gc(pa(u),2) - gc(pb(u),2))**2)))
@table(tri(nc()), 4)
def Em(u: Nat, k: Nat) -> Real:
    return (gc(pa(u),k) * gc(pb(u),3) + (gc(pb(u),k) * gc(pa(u),3) if k < 3 else 0)) / (gc(pa(u),3) + gc(pb(u),3))
@table(tri(nc()), tri(nc()))
def E0(u: Nat, v: Nat) -> Real:
    return hw(pa(u), pa(v), Ek(u) * Ek(v) * ker(Em(u,3) + Em(v,3), ((Em(u,0) - Em(v,0))**2 + (Em(u,1) - Em(v,1))**2 + (Em(u,2) - Em(v,2))**2))) if pa(v) <= pa(u) else 0
@table(tri(nc()), 70, nc())
def E1(u: Nat, s: Nat, k: Nat) -> Real:
    return sum(Cc(s,l) * E0(u, tri(k) + l) for l in range(k+1)) if k <= pa(u) else 0
@table(tri(nc()), tri(70))
def E2(u: Nat, v: Nat) -> Real:
    return sum(Cc(pa(v),k) * E1(u,pb(v),k) + Cc(pb(v),k) * E1(u,pa(v),k) for k in range(pa(u)+1))
@table(tri(70), 70, nc())
def E3(v: Nat, r: Nat, i: Nat) -> Real:
    return sum(Cc(r,j) * E2(tri(i) + j, v) for j in range(i+1))
@table(tri(70), tri(70))
def E4(v: Nat, u: Nat) -> Real:
    return sum(Cc(pa(u),i) * E3(v,pb(u),i) + Cc(pb(u),i) * E3(v,pa(u),i) for i in range(nc()))
def E5(p: Nat, q: Nat, r: Nat, s: Nat) -> Real:
    return E4(pk(r,s), pk(p,q)) + E4(pk(p,q), pk(r,s))

def ep(e: Nat) -> Real:
    return real(1) if e == 0 else -1
def Rb(e: Nat, u: Nat, v: Nat) -> Real:
    return (E5(pa(u),pa(v),pb(u),pb(v)) + ep(e) * E5(pa(u),pb(v),pb(u),pa(v))) / 2
def Y2(p: Nat, q: Nat, r: Nat, s: Nat) -> Real:
    return ZZ(p,q,r,s) + ZZ(q,p,s,r)
@table(2, 2485, 2485)
def Yd(e: Nat, u: Nat, v: Nat) -> Real:
    return Y2(pa(u),pb(u),pa(v),pb(v)) if e == 0 else Y2(pa(u),pb(u),pb(v),pa(v))
def Yb(e: Nat, u: Nat, v: Nat) -> Real:
    return hw(pa(u), pb(u), hw(pa(v), pb(v), 2 * (Yd(0,u,v) + ep(e) * Yd(1,u,v))))
def rnd(k: Nat, w: Nat, a: Nat, x: Real) -> Nat:
    return a if k == 0 else rnd(k - 1, w // 2, (a if x < a + w else a + w), x)
def hint(e: Nat, u: Nat, v: Nat) -> Nat: ...
@table(2, 2485, 2485)
def Ah(e: Nat, u: Nat, v: Nat) -> Nat:
    return rnd(30, 536870912, 0, Rb(e,u,v) * 2097152 + 134217728 + (hint(e,u,v) + 1) / 4) + (40 if u == v else 0) if v <= u else 0
@table(2, 2485, 2485)
def Bh(e: Nat, u: Nat, v: Nat) -> Nat:
    return rnd(30, 536870912, 0, Yb(e,u,v) * 524288 + 20971520.50001) + (34 if u == v else 0) if v <= u else 0
@table(2, 2485, 2485)
def An(e: Nat, u: Nat, v: Nat) -> Nat:
    return Ah(e, max(u,v), min(u,v))
@table(2, 2485, 2485)
def Bn(e: Nat, u: Nat, v: Nat) -> Nat:
    return Bh(e, max(u,v), min(u,v))
def Ar(e: Nat, u: Nat, v: Nat) -> Real:
    return (real(An(e,u,v)) - 134217728) / 2097152
def Br(e: Nat, u: Nat, v: Nat) -> Real:
    return (real(Bn(e,u,v)) - 20971520) / 524288
@table(2, 2485)
def As(e: Nat, u: Nat) -> Nat:
    return sum(An(e,u,k) for k in range(2485))
@table(2, 2485)
def Bs(e: Nat, u: Nat) -> Nat:
    return sum(Bn(e,u,k) for k in range(2485))
@table(2, 2485, 2485)
def Pn(e: Nat, u: Nat, v: Nat) -> Nat:
    return sum(An(e,u,k) * Bn(e,v,k) for k in range(2485)) + 6995779071166644224 - (20971520 * As(e,u) + 134217728 * Bs(e,v))
assert all(0 < Pn(e,u,v) for u in range(2485) for e in range(2) for v in range(2485))
@table(2, 2485)
def Ps(e: Nat, u: Nat) -> Nat:
    return sum(Pn(e,u,k) for k in range(2485))
def Tr(e: Nat, u: Nat, v: Nat) -> Real:
    return (33554432 * real(sum(Pn(e,u,k) // 33554432 * An(e,v,k) for k in range(2485))) + real(sum(Pn(e,u,k) % 33554432 * An(e,v,k) for k in range(2485))) - 134217728 * real(Ps(e,u)) - 1125899906842624 * (real(As(e,v)) - 333531054080)) / 2305843009213693952
def tw(i: Nat, j: Nat, x: Real) -> Real:
    return x if i == j else 2 * x
assert all(psd(2485, lambda u, v: Ar(e,u,v) - Rb(e,u,v)) for e in range(2))
assert all(psd(2485, lambda u, v: Br(e,u,v) - Yb(e,u,v)) for e in range(2))
assert all(psd(2485, lambda u, v: Ar(e,u,v) - (tw(u, v, Tr(e,u,v)) if v <= u else 0) - (0.000000001 if u == v else 0)) for e in range(2))

@table(nc(), nc())
def Sc(i: Nat, j: Nat) -> Real:
    return o0(gc(i,3) + gc(j,3), ((gc(i,0) - gc(j,0))**2 + (gc(i,1) - gc(j,1))**2 + (gc(i,2) - gc(j,2))**2))
@table(70, nc())
def Sc1(q: Nat, i: Nat) -> Real:
    return sum(Cc(q,j) * Sc(i,j) for j in range(nc()))
assert psd(140, lambda p, q: dl(p,q) - dl(p % 2, q % 2) * sum(Cc(p // 2, i) * Sc1(q // 2, i) for i in range(nc())))
assert psd(70, lambda p, q: hh(p,q) - hS(p,q))
eref = sum(qq(a,k) * cf(wv(k) + wv(l), ((nX(a,0) - nX(b,0))**2 + (nX(a,1) - nX(b,1))**2 + (nX(a,2) - nX(b,2))**2)) * qq(b,l) for a in range(5) for k in range(2) for b in range(5) for l in range(2))
elow = enuc - 22 * (1 / sqrt(2 * pi * w0)) - eref / 2 - 231 * 0.003 - 22 * 0.142 - cS

def nu() -> Nat: ...
def nv() -> Nat: ...
nm = 11 + nv()
assert nu() <= 150 and nm <= 150
def gu_(i: Nat, k: Nat) -> Real: ...
@table(nu(), 4)
def gu(i: Nat, k: Nat) -> Real:
    return exp(gu_(i,3)) if k == 3 else gu_(i,k)
def Cu(p: Nat, i: Nat) -> Real: ...
@table(nu(), nu())
def Su(i: Nat, j: Nat) -> Real:
    return o0(gu(i,3) + gu(j,3), ((gu(i,0) - gu(j,0))**2 + (gu(i,1) - gu(j,1))**2 + (gu(i,2) - gu(j,2))**2))
@table(nm, nm)
def Wu(i: Nat, j: Nat) -> Real:
    return sum(Cu(j,p) * sum(Su(p,q) * Cu(i,q) for q in range(nu())) for p in range(nu())) - sum(Wu(k,j) * Wu(k,i) / Wu(k,k) for k in range(i))
@table(nm, nu())
def Uu(i: Nat, p: Nat) -> Real:
    return (Cu(i,p) - sum(Wu(k,i) / sqrt(Wu(k,k)) * Uu(k,p) for k in range(i))) / sqrt(Wu(i,i))
assert all(0 < Wu(i,i) for i in range(nm))

@table(tri(nu()))
def Uk(u: Nat) -> Real:
    return hw(pa(u), pb(u), o0(gu(pa(u),3) + gu(pb(u),3), ((gu(pa(u),0) - gu(pb(u),0))**2 + (gu(pa(u),1) - gu(pb(u),1))**2 + (gu(pa(u),2) - gu(pb(u),2))**2)))
@table(tri(nu()), 4)
def Um(u: Nat, k: Nat) -> Real:
    return (gu(pa(u),k) * gu(pb(u),3) + (gu(pb(u),k) * gu(pa(u),3) if k < 3 else 0)) / (gu(pa(u),3) + gu(pb(u),3))
@table(tri(nu()), tri(nu()))
def U0(u: Nat, v: Nat) -> Real:
    return hw(pa(u), pa(v), Uk(u) * Uk(v) * cf(Um(u,3) + Um(v,3), ((Um(u,0) - Um(v,0))**2 + (Um(u,1) - Um(v,1))**2 + (Um(u,2) - Um(v,2))**2))) if pa(v) <= pa(u) else 0
@table(tri(nu()), nm, nu())
def U1(u: Nat, s: Nat, k: Nat) -> Real:
    return sum(Uu(s,l) * U0(u, tri(k) + l) for l in range(k+1)) if k <= pa(u) else 0
@table(tri(nu()), tri(nm))
def U2(u: Nat, v: Nat) -> Real:
    return sum(Uu(pa(v),k) * U1(u,pb(v),k) + Uu(pb(v),k) * U1(u,pa(v),k) for k in range(pa(u)+1))
@table(tri(nm), nm, nu())
def U3(v: Nat, r: Nat, i: Nat) -> Real:
    return sum(Uu(r,j) * U2(tri(i) + j, v) for j in range(i+1))
@table(tri(nm), tri(nm))
def U4(v: Nat, u: Nat) -> Real:
    return sum(Uu(pa(u),i) * U3(v,pb(u),i) + Uu(pb(u),i) * U3(v,pa(u),i) for i in range(nu()))
def U5(p: Nat, q: Nat, r: Nat, s: Nat) -> Real:
    return U4(pk(r,s), pk(p,q)) + U4(pk(p,q), pk(r,s))

@table(nu(), nu(), 4)
def um(i: Nat, j: Nat, k: Nat) -> Real:
    return (gu(i,k) * gu(j,3) + (gu(j,k) * gu(i,3) if k < 3 else 0)) / (gu(i,3) + gu(j,3))
@table(nu(), nu())
def ha(i: Nat, j: Nat) -> Real:
    return ke(gu(i,3) + gu(j,3), ((gu(i,0) - gu(j,0))**2 + (gu(i,1) - gu(j,1))**2 + (gu(i,2) - gu(j,2))**2)) + Su(i,j) * -sum(nZ(a) * cf(um(i,j,3), ((um(i,j,0) - nX(a,0))**2 + (um(i,j,1) - nX(a,1))**2 + (um(i,j,2) - nX(a,2))**2)) for a in range(5))
@table(nm, nm)
def hu(p: Nat, q: Nat) -> Real:
    return sum(Uu(p,i) * ha(i,j) * Uu(q,j) for i in range(nu()) for j in range(nu())) - sum(U5(p,r,r,q) / 2 for r in range(nm))
@table(nm, nm, nm, nm)
def gg(p: Nat, q: Nat, r: Nat, s: Nat) -> Real:
    return U5(p,q,r,s) / 2
def tt(a: Nat, i: Nat, b: Nat, j: Nat) -> Real: ...
@table(nv(), 11, nv(), 11)
def ut(a: Nat, i: Nat, b: Nat, j: Nat) -> Real:
    return 4 * (tt(a,i,b,j) + tt(b,j,a,i)) - 2 * (tt(a,j,b,i) + tt(b,i,a,j))
ezz = sum(2 * hu(i,i) + sum(4 * gg(i,i,j,j) for j in range(11)) + sum(2 * gg(i,11 + c,11 + c,i) for c in range(nv())) for i in range(11))
@table(nm, nm)
def fkk(p: Nat, q: Nat) -> Real:
    return hu(p,q) + sum(4 * gg(p,q,l,l) - gg(p,l,l,q) for l in range(11)) + sum(gg(p,11 + c,11 + c,q) for c in range(nv()))
@table(nv(), nv(), 11, 11)
def rh(a: Nat, b: Nat, i: Nat, j: Nat) -> Real:
    return sum(fkk(11 + c,11 + a) * ut(c,i,b,j) for c in range(nv())) - sum(fkk(i,k) * ut(a,k,b,j) for k in range(11)) + sum(gg(i,k,j,l) * ut(a,k,b,l) for k in range(11) for l in range(11)) + sum(gg(11 + c,11 + a,11 + d,11 + b) * ut(c,i,d,j) for c in range(nv()) for d in range(nv())) + 2 * sum((2 * gg(i,11 + a,11 + c,k) - gg(11 + c,11 + a,i,k)) * ut(c,k,b,j) - gg(j,11 + a,11 + c,k) * ut(c,k,b,i) - gg(11 + c,11 + a,j,k) * ut(c,i,b,k) for c in range(nv()) for k in range(11)) + (4 * gg(i,11 + a,j,11 + b) - 2 * gg(i,11 + b,j,11 + a))
unorm = 1 + sum(tt(a,i,b,j) * ut(a,i,b,j) for a in range(nv()) for i in range(11) for b in range(nv()) for j in range(11))
uen = enuc * unorm + (ezz + sum(gg(11 + a,i,11 + b,j) * ut(a,i,b,j) + tt(a,i,b,j) * (ezz * ut(a,i,b,j) + rh(a,b,i,j) + rh(b,a,j,i)) for a in range(nv()) for i in range(11) for b in range(nv()) for j in range(11)))

assert -159.415 <= show(elow)
assert uen < -155.579 * unorm
```

The certificate's arrays, by value or by size: qq = [[1.203125, 3.796875], [4.453125, 2.546875], [5.890625, 2.109375], [0.078125, 0.921875], [-0.296875, 1.296875]]; nc = 144; gc_: 144 × 4; Cc: 70 × 144; hh: 70 × 70; mn = [15, 5]; nl = 1596; gl_: 1596 × 4; lv: 1596; nf = 223; FF: 223 × 1596; nw = 316; gw_: 316 × 4; XX: 293 × 316; YY: 293 × 293; nr = 14; ra: 14; rc: 14; ms: 2 × 15; mc: 2 × 15; nvs = 52; vsi: 52; vsl: 52; vsc: 52; nvc = 122; vci: 122; vcl: 122; vcc: 122; ng = 46; wa: 46; wc: 46; hint: 2 × 2485 × 2485; Lsc: 4 × 4901; rk = [1400, 1200, 510, 543]; Lh0: 1400 × 4901; Ll0: 1400 × 4901; Lh1: 1200 × 4901; Ll1: 1200 × 4901; Lh2: 510 × 2485; Ll2: 510 × 2485; Lh3: 543 × 2485; Ll3: 543 × 2485; lam = 0.014756294853488693; XC: 70 × 70; XH: 70 × 70; nu = 84; nv = 42; gu_: 84 × 4; Cu: 53 × 84; tt: 42 × 11 × 42 × 11.

The calls to `show` printed:

```text
[-159.4145095170244190295656 +/- 4.05e-23]
```

## Proof

Comments that start with `-->` or `/->` are Lean's own output: what is new in the first goal and its hypotheses before the next tactic, apart from very long entries. In them, … is a subterm that hasn't changed since that goal or hypothesis was last shown.

```lean
-- Left out here: 1267 repetitive declarations (Config, unit, unitOf, …, pt).
section
noncomputable section
open QM Finset Real Numerics
def d2 (a b : ℕ → ℝ) : ℝ := (a 0 - b 0)^2 + (a 1 - b 1)^2 + (a 2 - b 2)^2
lemma nsq (x : Space) (c) : ‖x - pt c‖^2 = (x 0 - c 0)^2 + (x 1 - c 1)^2 + (x 2 - c 2)^2 := by
  simp [EuclideanSpace.norm_sq_eq, Fin.sum_univ_three, pt]
lemma d2_eq (a b) : d2 a b = ‖pt a - pt b‖^2 := by rw [nsq]; rfl
lemma d2_comm (a b) : d2 a b = d2 b a := by unfold d2; ring
structure Ga where
  c : ℕ → ℝ
  pos : 0 < c 3
def Ga.f (g : Ga) (x : Space) : ℝ := o0 (g.c 3) (‖x - pt g.c‖^2)
def ovl (a b : ℕ → ℝ) := o0 (a 3 + b 3) (d2 a b)
lemma ovl_comm (a b) : ovl a b = ovl b a := by rw [ovl, ovl, add_comm, d2_comm]
def Ga.mix (a b : Ga) : Ga := ⟨fun k => (a.c k * b.c 3 + if k < 3 then b.c k * a.c 3 else 0) / (a.c 3 + b.c 3), by
  --> ⊢ 0 < (a.c 3 * b.c 3 + if 3 < 3 then b.c 3 * a.c 3 else 0) / (a.c 3 + b.c 3)
  have := a.pos; have := b.pos; simp only [lt_irrefl, if_false]; /-> this✝ : 0 < a.c 3;  this : 0 < b.c 3  ⊢ 0 < (a.c 3 * b.c 3 + 0) / (a.c 3 + b.c 3) -/ positivity⟩
lemma o0_eq (s d) : o0 s d = o0 s 0 * exp (-(1/s) * d) := by simp [o0]; /-> ⊢ rexp (-d / s) / (s * √s * pc) = pc⁻¹ * ((√s)⁻¹ * s⁻¹) * rexp (-(s⁻¹ * d)) -/ ring_nf
lemma o0_pos {s} (h : 0 < s) (d) : 0 < o0 s d := by unfold o0 pc; /-> ⊢ 0 < rexp (-d / s) / (s * √s * (π * √π)) -/ positivity
lemma o0_sq {s} (h : 0 < s) : o0 s 0 ^ 2 = 1 / (π * s)^3 := by
  simp [o0, pc, mul_pow, sq_sqrt h.le, sq_sqrt pi_pos.le]; /-> ⊢ π⁻¹ * (π ^ 2)⁻¹ * (s⁻¹ * (s ^ 2)⁻¹) = (s ^ 3)⁻¹ * (π ^ 3)⁻¹ -/ ring
lemma cube_sq {x : ℝ} (h : 0 ≤ x) : (√x ^ 3)^2 = x^3 := by rw [pow_right_comm, sq_sqrt h]
lemma Ga.eq (g : Ga) : g.f = fun x => o0 (g.c 3) 0 * exp (-(1/g.c 3) * ‖x - pt g.c‖^2) := funext fun _ => o0_eq _ _
lemma Ga.her (g : Ga) (x) : g.f x = o0 (g.c 3) 0 * hermiteGauss (1/g.c 3) 0 (pt g.c - x) := by
  rw [g.eq, hermiteGauss_zero, norm_sub_rev]
@[fun_prop] lemma Ga.trial (g : Ga) : Trial g.f := by
  have := g.pos; rw [g.eq]; /-> this : 0 < g.c 3  ⊢ Trial fun x => o0 (g.c 3) 0 * rexp (-(1 / g.c 3) * ‖x - pt g.c‖ ^ 2) -/ fun_prop (disch := positivity)
@[fun_prop] lemma Ga.rapid (g : Ga) : Rapid g.f := g.trial.rapid
macro "sqeq" : tactic => `(tactic| (refine (sq_eq_sq₀ (by (try unfold o0 pc); positivity) (by (try unfold o0 pc); positivity)).1 ?_; simp (disch := positivity) only [mul_pow, div_pow, o0_sq, cube_sq, sq_sqrt, one_pow]; field_simp; try ring1))
lemma Ga.mul (a b : Ga) (x) : a.f x * b.f x = ovl a.c b.c * (a.mix b).f x := by
  have := a.pos; have := b.pos
  --> this✝ : 0 < a.c 3;  this : 0 < b.c 3
  simp only [Ga.eq, ovl]; rw [o0_eq _ (d2 _ _), mul_mul_mul_comm, mul_mul_mul_comm (o0 (_ + _) _), ← exp_add, ← exp_add]
  --> ⊢ o0 (a.c 3) 0 * o0 (b.c 3) 0 * rexp (-(1 / a.c 3) * ‖x - pt a.c‖ ^ 2 + -(1 / b.c 3) * ‖x - pt b.c‖ ^ 2) = o0 (a.c 3 + b.c 3) 0 * o0 ((a.mix b).c 3) 0 * rexp (-(1 / (a.c 3 + b.c 3)) * d2 a.c b.c + -(1 / (a.mix b).c 3) * ‖x - pt (a.mix b).c‖ ^ 2)
  congr 1
  --> ⊢ o0 (a.c 3) 0 * o0 (b.c 3) 0 = o0 (a.c 3 + b.c 3) 0 * o0 ((a.mix b).c 3) 0
  · simp only [Ga.mix, lt_irrefl, if_false, add_zero]; /-> ⊢ o0 (a.c 3) 0 * o0 (b.c 3) 0 = o0 (a.c 3 + b.c 3) 0 * o0 (a.c 3 * b.c 3 / (a.c 3 + b.c 3)) 0 -/ sqeq
  --> ⊢ rexp (-(1 / a.c 3) * ‖x - pt a.c‖ ^ 2 + -(1 / b.c 3) * ‖x - pt b.c‖ ^ 2) = rexp (-(1 / (a.c 3 + b.c 3)) * d2 a.c b.c + -(1 / (a.mix b).c 3) * ‖x - pt (a.mix b).c‖ ^ 2)
  · congr 1; simp only [nsq]; simp [Ga.mix, d2]; field_simp; ring
lemma Ga.int (a : Ga) : ∫ x, a.f x = 1 := by
  have := a.pos
  --> this : 0 < a.c 3
  have h := hermiteGauss_gaussian (p := 1/a.c 3) (q := 0) (l := 0) (P := pt a.c) (C := 0) (by positivity) le_rfl
  --> h : ∫ (x : Space), rexp (-0 * ‖x - 0‖ ^ 2) * hermiteGauss (1 / a.c 3) 0 (pt a.c - x) = √(π / (1 / a.c 3 + 0)) ^ 3 * hermiteGauss (1 / a.c 3 * 0 / (1 / a.c 3 + 0)) 0 (pt a.c - 0)
  simp only [neg_zero, zero_mul, exp_zero, one_mul] at h
  --> h : ∫ (x : Space), … = …
  simp only [Ga.her, integral_const_mul, h]
  --> ⊢ o0 (a.c 3) 0 * (√(π / (1 / a.c 3 + 0)) ^ 3 * hermiteGauss (1 / a.c 3 * 0 / (1 / a.c 3 + 0)) 0 (pt a.c - 0)) = 1
  simp only [hermiteGauss_zero, mul_zero, zero_div, neg_zero, zero_mul, exp_zero, add_zero]; /-> ⊢ o0 (a.c 3) 0 * (√(π / (1 / a.c 3)) ^ 3 * 1) = 1 -/ sqeq
lemma Ga.ov (a b : Ga) : ∫ x, a.f x * b.f x = ovl a.c b.c := by simp [Ga.mul, integral_const_mul, Ga.int]
def sf (s r : ℝ) := softCoulomb (1/√s) r
lemma cf_eq (s a b) : cf s (d2 a b) = sf s ‖pt a - pt b‖ := by
  rw [d2_eq, cf, sf]; split_ifs with h
  --> h : 1e-9 < ‖pt a - pt b‖ ^ 2
  --> ⊢ erf (1 / √s * √(‖pt a - pt b‖ ^ 2)) / √(‖pt a - pt b‖ ^ 2) = softCoulomb (1 / √s) ‖pt a - pt b‖
  · rw [sqrt_sq (norm_nonneg _), softCoulomb_eq_erf]; intro e; rw [e] at h; /-> h : 1e-9 < 0 ^ 2;  e : ‖pt a - pt b‖ = 0  ⊢ False -/ norm_num at h
  --> h : ¬1e-9 < ‖pt a - pt b‖ ^ 2
  --> ⊢ 2 * (1 / √s) / √π * boys 0 ((1 / √s) ^ 2 * ‖pt a - pt b‖ ^ 2) = softCoulomb (1 / √s) ‖pt a - pt b‖
  · rw [softCoulomb_eq_boys]
lemma hc0 (p X) : hermiteCoulomb 0 p 0 X = boys 0 (p * ‖X‖^2) := by
  simp only [hermiteCoulomb, hermiteGauss_zero, boys]; congr 1; ext w; ring_nf
lemma Ga.coul (a : Ga) (c) : ∫ x, 1 / ‖x - pt c‖ * a.f x = cf (a.c 3) (d2 a.c c) := by
  have := a.pos
  --> this : 0 < a.c 3
  simp only [Ga.her, mul_left_comm _ (o0 _ _), integral_const_mul]
  --> ⊢ o0 (a.c 3) 0 * ∫ (a_1 : Space), 1 / ‖a_1 - pt c‖ * hermiteGauss (1 / a.c 3) 0 (pt a.c - a_1) = cf (a.c 3) (d2 a.c c)
  rw [hermiteGauss_coulomb (by positivity), cf_eq, sf, softCoulomb_eq_boys, hc0, ← mul_assoc]
  --> ⊢ o0 (a.c 3) 0 * (2 * π / (1 / a.c 3)) * boys 0 (1 / a.c 3 * ‖pt a.c - pt c‖ ^ 2) = 2 * (1 / √(a.c 3)) / √π * boys 0 ((1 / √(a.c 3)) ^ 2 * ‖pt a.c - pt c‖ ^ 2)
  congr 1
  --> ⊢ o0 (a.c 3) 0 * (2 * π / (1 / a.c 3)) = 2 * (1 / √(a.c 3)) / √π
  · sqeq
  --> ⊢ boys 0 (1 / a.c 3 * ‖pt a.c - pt c‖ ^ 2) = boys 0 ((1 / √(a.c 3)) ^ 2 * ‖pt a.c - pt c‖ ^ 2)
  · simp [sq_sqrt this.le]
lemma Ga.soft (a : Ga) (c) {t} (ht : 0 < t) : ∫ x, softCoulomb (1/√t) ‖x - pt c‖ * a.f x = cf (a.c 3 + t) (d2 a.c c) := by
  have := a.pos
  --> this : 0 < a.c 3
  simp only [Ga.her, mul_left_comm _ (o0 _ _), integral_const_mul]
  --> ⊢ o0 (a.c 3) 0 * ∫ (a_1 : Space), softCoulomb (1 / √t) ‖a_1 - pt c‖ * hermiteGauss (1 / a.c 3) 0 (pt a.c - a_1) = cf (a.c 3 + t) (d2 a.c c)
  rw [hermiteGauss_softCoulomb (by positivity) (by positivity), cf_eq, sf, softCoulomb_eq_boys, hc0, ← mul_assoc]
  --> ⊢ o0 (a.c 3) 0 * (2 * π / (1 / a.c 3) * (1 / √t / √(1 / a.c 3 + (1 / √t) ^ 2))) * boys 0 (1 / a.c 3 * (1 / √t) ^ 2 / (1 / a.c 3 + (1 / √t) ^ 2) * ‖pt a.c - pt c‖ ^ 2) = 2 * (1 / √(a.c 3 + t)) / √π * boys 0 ((1 / √(a.c 3 + t)) ^ 2 * ‖pt a.c - pt c‖ ^ 2)
  congr 1
  --> ⊢ o0 (a.c 3) 0 * (2 * π / (1 / a.c 3) * (1 / √t / √(1 / a.c 3 + (1 / √t) ^ 2))) = 2 * (1 / √(a.c 3 + t)) / √π
  · sqeq
  --> ⊢ boys 0 (1 / a.c 3 * (1 / √t) ^ 2 / (1 / a.c 3 + (1 / √t) ^ 2) * ‖pt a.c - pt c‖ ^ 2) = boys 0 ((1 / √(a.c 3 + t)) ^ 2 * ‖pt a.c - pt c‖ ^ 2)
  · congr 2; simp (disch := positivity) only [div_pow, sq_sqrt]; field_simp; /-> ⊢ a.c 3 + t = t + a.c 3 -/ ring
def Ga.conv (a b : Ga) : Ga := ⟨fun k => if k = 3 then a.c 3 + b.c 3 else a.c k, add_pos a.pos b.pos⟩
lemma Ga.inter (a b : Ga) {K} (hK : Weight K) : ∫ x, ∫ y, a.f x * b.f y * K (x - y) = ∫ x, K (x - pt b.c) * (a.conv b).f x := by
  have := a.pos; have := b.pos
  --> this✝ : 0 < a.c 3;  this : 0 < b.c 3
  have e (x y u v k : ℝ) : x * u * (y * v) * k = x * y * (u * v * k) := by ring
  simp only [Ga.her, e]; simp only [integral_const_mul, mul_left_comm (K _)]
  --> ⊢ o0 (a.c 3) 0 * o0 (b.c 3) 0 * ∫ (a_1 : Space) (a_2 : Space), hermiteGauss (1 / a.c 3) 0 (pt a.c - a_1) * hermiteGauss (1 / b.c 3) 0 (pt b.c - a_2) * K (a_1 - a_2) = o0 ((a.conv b).c 3) 0 * ∫ (a_1 : Space), K (a_1 - pt b.c) * hermiteGauss (1 / (a.conv b).c 3) 0 (pt (a.conv b).c - a_1)
  rw [hermiteGauss_interaction (by positivity) (by positivity) hK, ← mul_assoc]
  --> ⊢ o0 (a.c 3) 0 * o0 (b.c 3) 0 * ((-1) ^ (0 0 + 0 1 + 0 2) * √(π / (1 / a.c 3 + 1 / b.c 3)) ^ 3) * ∫ (x : Space), K (x - pt b.c) * hermiteGauss (1 / a.c 3 * (1 / b.c 3) / (1 / a.c 3 + 1 / b.c 3)) (0 + 0) (pt a.c - x) = …
  congr 1
  --> ⊢ … = o0 ((a.conv b).c 3) 0
  · simp only [Ga.conv, if_true, Pi.zero_apply, add_zero, pow_zero]; /-> ⊢ o0 (a.c 3) 0 * o0 (b.c 3) 0 * (1 * √(π / (1 / a.c 3 + 1 / b.c 3)) ^ 3) = o0 (a.c 3 + b.c 3) 0 -/ sqeq
  --> ⊢ ∫ (x : Space), K (x - pt b.c) * hermiteGauss (1 / a.c 3 * (1 / b.c 3) / (1 / a.c 3 + 1 / b.c 3)) (0 + 0) (pt a.c - x) = ∫ (a_1 : Space), K (a_1 - pt b.c) * hermiteGauss (1 / (a.conv b).c 3) 0 (pt (a.conv b).c - a_1)
  · have : 1 / a.c 3 * (1 / b.c 3) / (1 / a.c 3 + 1 / b.c 3) = 1 / (a.c 3 + b.c 3) := by field_simp; /-> ⊢ a.c 3 + b.c 3 = b.c 3 + a.c 3 -/ ring
    rw [this]; /-> ⊢ ∫ (x : Space), K (x - pt b.c) * hermiteGauss (1 / (a.c 3 + b.c 3)) (0 + 0) (pt a.c - x) = … -/ rfl
def Ga.at (n : ℕ) (g : Ga) (x : Space) := oo n (g.c 3) (‖x - pt g.c‖^2)
lemma Ga.at0 (g : Ga) : g.at 0 = g.f := rfl
lemma Ga.at1 (g : Ga) (x) : g.at 1 x = g.f x * (6 / g.c 3 - 4 * ‖x - pt g.c‖^2 / g.c 3^2) := rfl
@[fun_prop] lemma Ga.at_rapid (n) (g : Ga) : Rapid (g.at n) := by
  have : g.at n = fun x => if n = 0 then g.f x else if n = 1 then g.f x * (6 / g.c 3 - 4 * ‖x - pt g.c‖^2 / g.c 3^2) else g.f x * (60 / g.c 3^2 - 80 * ‖x - pt g.c‖^2 / g.c 3^3 + 16 * (‖x - pt g.c‖^2)^2 / g.c 3^4) := rfl
  rw [this]; /-> ⊢ Rapid fun x => if n = 0 then g.f x else if n = 1 then g.f x * (6 / g.c 3 - 4 * ‖x - pt g.c‖ ^ 2 / g.c 3 ^ 2) else g.f x * (60 / g.c 3 ^ 2 - 80 * ‖x - pt g.c‖ ^ 2 / g.c 3 ^ 3 + 16 * (‖x - pt g.c‖ ^ 2) ^ 2 / g.c 3 ^ 4) -/ split_ifs <;> fun_prop
@[fun_prop] lemma Ga.diff (g : Ga) : Differentiable ℝ g.f := by
  rw [g.eq]; simp only [nsq]; /-> ⊢ Differentiable ℝ fun x => o0 (g.c 3) 0 * rexp (-(1 / g.c 3) * ((x.ofLp 0 - g.c 0) ^ 2 + (x.ofLp 1 - g.c 1) ^ 2 + (x.ofLp 2 - g.c 2) ^ 2)) -/ fun_prop
lemma Ga.pd (g : Ga) (k) : pd (unit k) g.f = fun x => -2 / g.c 3 * (x k - pt g.c k) * g.f x := by
  ext x; rw [g.eq]; simp only [pd_const_mul]
  --> x : Space
  --> ⊢ o0 (g.c 3) 0 * QM.pd (unit k) (fun y => rexp (-(1 / g.c 3) * ‖y - pt g.c‖ ^ 2)) x = … * (o0 (g.c 3) 0 * rexp (-(1 / g.c 3) * ‖x - pt g.c‖ ^ 2))
  rw [pd_exp (by simp only [nsq]; fun_prop), pd_const_mul, pd_norm_sq]; /-> ⊢ o0 (g.c 3) 0 * (… * (-(1 / g.c 3) * (2 * (x.ofLp k - (pt g.c).ofLp k)))) = -2 / g.c 3 * (x.ofLp k - (pt g.c).ofLp k) * (o0 (g.c 3) 0 * rexp (-(1 / g.c 3) * ‖x - pt g.c‖ ^ 2)) -/ ring
def TK (f g : Space → ℝ) := form₁ (fun _ => 0) f g
lemma TK_eq {f g} (hf : Trial f) (hg : Trial g) : TK f g = ∑ k, (∫ x, pd (unit k) f x * pd (unit k) g x) / 2 := by
  rw [TK, form₁_eq (by fun_prop) hf hg]; simp
lemma form_TK {f g V} (hV : Weight V) (hf : Trial f) (hg : Trial g) : form₁ V f g = TK f g + ∫ x, V x * (f x * g x) := by
  rw [TK_eq hf hg, form₁_eq hV hf hg]
lemma Ga.parts (g : Ga) {u} (hu : Trial u) : TK g.f u = (∫ x, g.at 1 x * u x) / 2 := by
  have h (k) : ∫ x, QM.pd (unit k) g.f x * QM.pd (unit k) u x = ∫ x, g.f x * (2 / g.c 3 - 4 * (x k - pt g.c k)^2 / g.c 3^2) * u x := by
    rw [g.pd, by_parts (by fun_prop) hu, ← integral_neg]; congr 1; ext x
    --> x : Space
    --> ⊢ -(QM.pd (unit k) (fun x => -2 / g.c 3 * (x.ofLp k - (pt g.c).ofLp k) * g.f x) x * u x) = …
    rw [pd_mul (by fun_prop) (by fun_prop), pd_const_mul, pd_sub (by fun_prop) (by fun_prop), g.pd, pd_coord, pd_const]; simp [unit]; /-> ⊢ -((-2 / g.c 3 * g.f x + … * (-2 / g.c 3 * (x.ofLp k - (pt g.c).ofLp k) * g.f x)) * u x) = … -/ ring
  rw [TK_eq g.trial hu, ← sum_div]; simp only [h]
  --> ⊢ (∑ x, ∫ (x_1 : Space), g.f x_1 * (2 / g.c 3 - 4 * (x_1.ofLp x - (pt g.c).ofLp x) ^ 2 / g.c 3 ^ 2) * u x_1) / 2 = …
  rw [← integral_finsetSum _ (by intros; fun_prop)]; congr 2; ext x
  --> x : Space
  --> ⊢ ∑ i, g.f x * (2 / g.c 3 - 4 * (x.ofLp i - (pt g.c).ofLp i) ^ 2 / g.c 3 ^ 2) * u x = «at» 1 g x * u x
  simp only [Ga.at1, nsq, Fin.sum_univ_three]; simp [pt]; /-> ⊢ g.f x * (2 / g.c 3 - 4 * (x.ofLp 0 - g.c 0) ^ 2 / g.c 3 ^ 2) * u x + g.f x * (2 / g.c 3 - 4 * (x.ofLp 1 - g.c 1) ^ 2 / g.c 3 ^ 2) * u x + g.f x * (2 / g.c 3 - 4 * (x.ofLp 2 - g.c 2) ^ 2 / g.c 3 ^ 2) * u x = g.f x * (6 / g.c 3 - 4 * ((x.ofLp 0 - g.c 0) ^ 2 + (x.ofLp 1 - g.c 1) ^ 2 + (x.ofLp 2 - g.c 2) ^ 2) / g.c 3 ^ 2) * u x -/ ring
lemma Ga.gto (g : Ga) : g.f = fun x => o0 (g.c 3) 0 * gto (1 / g.c 3) (pt g.c) 0 x := by simp [g.eq, QM.gto]
lemma slope0 {a b A B : ℝ} (h : 0 < a + b) : qm_slopes a A 0 b B 0 = qm_overlap a A 0 b B 0 * (2 * a * b / (a+b) - 4 * (a * b / (a+b))^2 * (A-B)^2) := by
  simp only [qm_slopes, qm_overlap, qm_product]; generalize exp _ = e
  --> e : ℝ  ⊢ (long)
  simp [qm_expansion]; field_simp; /-> ⊢ 2 * a * b * e * (2 * a * b * (B - A) * (A - B) + (a + b)) = a * b * e * (2 * (a + b) - a * b * (A - B) ^ 2 * 4) -/ ring
lemma Ga.kin (a b : Ga) : TK a.f b.f = ke (a.c 3 + b.c 3) (d2 a.c b.c) := by
  have := a.pos; have := b.pos
  --> this✝ : 0 < a.c 3;  this : 0 < b.c 3
  have p : 0 < 1 / a.c 3 + 1 / b.c 3 := by positivity
  have h := a.ov b
  --> h : ∫ (x : Space), a.f x * b.f x = ovl a.c b.c
  rw [TK_eq a.trial b.trial]; unfold ovl at h
  --> h : ∫ (x : Space), a.f x * b.f x = o0 (a.c 3 + b.c 3) (d2 a.c b.c)
  --> ⊢ ∑ k, (∫ (x : Space), QM.pd (unit k) a.f x * QM.pd (unit k) b.f x) / 2 = ke (a.c 3 + b.c 3) (d2 a.c b.c)
  simp only [ke, oo, one_ne_zero, if_false, if_true, ← h]
  --> ⊢ … = (∫ (x : Space), a.f x * b.f x) * (6 / (a.c 3 + b.c 3) - 4 * d2 a.c b.c / (a.c 3 + b.c 3) ^ 2) / 2
  simp only [Ga.gto, pd_const_mul, mul_mul_mul_comm (o0 (a.c 3) 0) _ (o0 _ _), integral_const_mul, gto_slopes p, gto_overlap p, Pi.zero_apply, slope0 p]
  simp [Fin.sum_univ_three, Fin.prod_univ_three, pt, d2]; field_simp; ring
lemma Ga.form (a b : Ga) {V} (hV : Weight V) : form₁ V a.f b.f = ke (a.c 3 + b.c 3) (d2 a.c b.c) + ovl a.c b.c * ∫ x, V x * (a.mix b).f x := by
  rw [form_TK hV a.trial b.trial, a.kin]; /-> ⊢ ke (a.c 3 + b.c 3) (d2 a.c b.c) + ∫ (x : Space), V x * (a.f x * b.f x) = … -/ simp only [Ga.mul, mul_left_comm (V _), integral_const_mul]
def cmb (n : ℕ) (g : ℕ → Ga) (c : ℕ → ℝ) (x : Space) := ∑ i ∈ range n, c i * (g i).f x
@[fun_prop] lemma cmb_trial (n g c) : Trial (cmb n g c) := by unfold cmb; /-> ⊢ Trial fun x => ∑ i ∈ range n, c i * (g i).f x -/ fun_prop
@[fun_prop] lemma cmb_rapid (n g c) : Rapid (cmb n g c) := (cmb_trial ..).rapid
lemma cmb_int (n g c) {u} (hu : Rapid u) : ∫ x, cmb n g c x * u x = ∑ i ∈ range n, c i * ∫ x, (g i).f x * u x := by
  simp only [cmb, sum_mul, mul_assoc]; /-> ⊢ ∫ (x : Space), ∑ x_1 ∈ range n, c x_1 * ((g x_1).f x * u x) = … -/ isplit
lemma cmb_ov (n g c d) : ∫ x, cmb n g c x * cmb n g d x = ∑ i ∈ range n, c i * ∑ j ∈ range n, d j * ovl (g i).c (g j).c := by
  rw [cmb_int _ _ _ (by fun_prop)]; /-> ⊢ ∑ i ∈ range n, c i * ∫ (x : Space), (g i).f x * cmb n g d x = … -/ simp only [mul_comm (Ga.f _ _) (cmb _ _ _ _), cmb_int _ _ _ (Ga.rapid _), Ga.ov, ovl_comm]
def gC (i : ℕ) : Ga := ⟨gc i, by simp [gc, exp_pos]⟩
abbrev chi (p : ℕ) := cmb nc gC (Cc p)
lemma w0_pos : 0 < w0 := by norm_num [w0]
lemma wv_pos (k) : 0 < wv k := by have := w0_pos; unfold wv; /-> this : 0 < w0  ⊢ 0 < w0 + if k = 0 then 0.3 else 2 -/ split_ifs <;> positivity
def VA (a : ℕ) (r : ℝ) := nZ a * (1 / r) - ∑ k ∈ range 2, qq a k * softCoulomb (1/√(w0 + wv k)) r
def VV (x : Space) := ∑ a ∈ range 5, VA a ‖x - pt (nX a)‖
@[fun_prop] lemma VV_w : Weight VV := by unfold VV VA; /-> ⊢ Weight fun x => ∑ a ∈ range 5, (nZ a * (1 / ‖x - pt (nX a)‖) - ∑ k ∈ range 2, qq a k * softCoulomb (1 / √(w0 + wv k)) ‖x - pt (nX a)‖) -/ fun_prop
lemma nuclei_eq : nuclei = nucleiOf 5 nZ nX := by
  simp [nuclei, nucleiOf, List.range_succ, nZ, nX, sel]
lemma enuc_eq : nuclearRepulsion nuclei = enuc := by rw [nuclei_eq, nuclearRepulsion_nucleiOf]; /-> ⊢ ∑ a ∈ range 5, ∑ b ∈ range a, nZ a * nZ b / √(∑ k ∈ range 3, (nX a k - nX b k) ^ 2) = enuc -/ rfl
lemma nuc_sum (x : Space) : (nuclei.map fun n => n.1 / ‖x - n.2‖).sum = ∑ a ∈ range 5, nZ a * (1 / ‖x - pt (nX a)‖) := by
  rw [nuclei_eq, sum_nucleiOf]; simp only [mul_one_div]; /-> ⊢ ∑ x_1 ∈ range 5, nZ x_1 / ‖x - !₂[nX x_1 0, nX x_1 1, nX x_1 2]‖ = ∑ x_1 ∈ range 5, nZ x_1 / ‖x - pt (nX x_1)‖ -/ rfl
lemma min_cl (c) {s} (h : 0 < s) : Minorant (mesh 0) 7 (fun r => c * o0 s (r^2)) (bcl c s) := by
  simp only [o0_eq s (_^2), ← mul_assoc]; /-> ⊢ Minorant (mesh 0) 7 (fun r => c * o0 s 0 * rexp (-(1 / s) * r ^ 2)) (bcl c s) -/ exact minorant_gaussian _ (by positivity)
lemma min_le' {f P B} (h : Minorant (mesh 0) 7 f P) (c : ∀ i < 4000, B ≤ P (mesh i) (mesh (i+1)) 0 + ∑ k ∈ range 7, min 0 (P (mesh i) (mesh (i+1)) (k+1))) {r} (hr : 0 < r) : B ≤ f r :=
  h.le c (by norm_num) (by simp [mesh]) hr (by simp [mesh, hr.le]) (.inl (by simp [mesh]))
/-! Finite algebra -/
lemma dl_eq (i j) : dl i j = if i = j then 1 else 0 := by simp [dl]
lemma dl_comm (i j) : dl i j = dl j i := by simp [dl_eq, eq_comm]
def hf (i j : ℕ) : ℝ := if i = j then 1/2 else 1
lemma hw_eq (i j x) : hw i j x = hf i j * x := by unfold hw hf; /-> ⊢ (if i = j then x / 2 else x) = (if i = j then 1 / 2 else 1) * x -/ split_ifs <;> ring
lemma sum_half (n) (f : ℕ → ℕ → ℝ) : ∑ i ∈ range n, ∑ j ∈ range n, f i j = ∑ i ∈ range n, ∑ j ∈ range (i+1), hf i j * (f i j + f j i) := by
  induction n with
  | zero => simp
  | succ n ih =>
    have : ∑ j ∈ range n, hf n j * (f n j + f j n) = ∑ j ∈ range n, (f n j + f j n) := sum_congr rfl fun j h => by simp [hf, (mem_range.1 h).ne']
    rw [sum_range_succ (fun i => ∑ j ∈ range (i+1), _), ← ih]; simp only [sum_range_succ, this, sum_add_distrib]; simp [hf]; ring
lemma symm_mm {A : ℕ → ℕ → ℝ} (h : ∀ i j, A i j = A j i) (i j) : A (max i j) (min i j) = A i j := by
  rcases le_total i j with e | e <;> simp [e, h j i]
lemma quad_tri {n} {A : ℕ → ℕ → ℝ} (h : ∀ i j, A i j = A j i) (x) : quad n (fun i j => if j ≤ i then (if i = j then A i j else 2 * A i j) else 0) x = quad n A x := by
  unfold quad; rw [sum_half, sum_half n]; refine sum_congr rfl fun i _ => sum_congr rfl fun j _ => ?_
  --> i : ℕ;  x✝¹ : i ∈ range n;  j : ℕ;  x✝ : j ∈ range (i + 1)
  --> ⊢ hf i j * (x i * … i j * x j + x j * (fun i j => if j ≤ i then if i = j then A i j else 2 * A i j else 0) j i * x i) = hf i j * (x i * A i j * x j + x j * A j i * x i)
  simp only [h j i]; /-> ⊢ hf i j * ((x i * …) * x j + (x j * if i ≤ j then if j = i then A i j else 2 * A i j else 0) * x i) = hf i j * (x i * A i j * x j + x j * A i j * x i) -/ split_ifs <;> first | omega | ring1
def lin (m : ℕ) (C : ℕ → ℕ → ℝ) (x : ℕ → ℝ) (i : ℕ) := ∑ a ∈ range m, x a * C a i
lemma quad_lin (n m A C x) : quad m (fun a b => ∑ i ∈ range n, C a i * ∑ j ∈ range n, C b j * A i j) x = quad n A (lin m C x) := by
  unfold lin; rw [quad_conj]; simp only [quad, mul_sum, sum_mul]; /-> ⊢ ∑ x_1 ∈ range m, ∑ x_2 ∈ range m, ∑ x_3 ∈ range n, ∑ i ∈ range n, x x_1 * (C x_1 x_3 * (C x_2 i * A x_3 i)) * x x_2 = ∑ x_1 ∈ range m, ∑ x_2 ∈ range m, ∑ x_3 ∈ range n, ∑ i ∈ range n, x x_1 * (C x_1 x_3 * A x_3 i * C x_2 i) * x x_2 -/ sring
lemma quad_gram (n m) (C D : ℕ → ℕ → ℝ) (x) : quad m (fun a b => ∑ i ∈ range n, C a i * D b i) x = ∑ i ∈ range n, lin m C x i * lin m D x i := by
  rw [quad_sum]; refine sum_congr rfl fun i _ => ?_
  rw [quad_outer]; simp only [lin, mul_comm]
lemma lin_dot (n m C x) (b : ℕ → ℝ) : ∑ i ∈ range n, lin m C x i * b i = ∑ a ∈ range m, x a * ∑ i ∈ range n, C a i * b i := by
  simp only [lin, sum_mul, mul_sum]; rw [sum_comm]; sring
lemma ryr {n R Y} {ε : ℝ} (he : 0 < ε) (h : ∀ x, quad n Y (lin n R x) + ∑ i ∈ range n, ε * x i ^ 2 ≤ quad n R x) (b : ℕ → ℝ) :
    ∃ x : ℕ → ℝ, quad n Y b ≤ 2 * ∑ i ∈ range n, x i * b i - quad n R x := by
  let ex (v : Fin n → ℝ) (i : ℕ) := if h : i < n then v ⟨i, h⟩ else 0
  let L := Matrix.vecMulLinear (Matrix.of fun i j : Fin n => R i j)
  have k (v) (i : Fin n) : lin n R (ex v) i = L v i := by simp [lin, sum_range, ex, L, Matrix.vecMul, dotProduct]
  have q (x) : quad n R x = ∑ i ∈ range n, lin n R x i * x i := by simp only [quad, lin, sum_mul]; /-> ⊢ ∑ i ∈ range n, ∑ j ∈ range n, x i * R i j * x j = ∑ i ∈ range n, ∑ i_1 ∈ range n, x i_1 * R i_1 i * x i -/ exact sum_comm
  have inj : Function.Injective L := (injective_iff_map_eq_zero L).2 fun v hv => by
    --> v : Fin n → ℝ;  hv : L v = 0  ⊢ v = 0
    have := h (ex v); rw [q] at this; simp only [quad, sum_range, k, hv] at this
    --> this : ∑ x, ∑ x_1, 0 x * Y ↑x ↑x_1 * 0 x_1 + ∑ i, ε * ex v ↑i ^ 2 ≤ ∑ x, 0 x * ex v ↑x
    have z : ∑ i, ε * v i ^ 2 = 0 := le_antisymm (by simpa [ex] using this) (by positivity)
    ext i; /-> i : Fin n  ⊢ v i = 0 i -/ simpa [he.ne'] using (sum_eq_zero_iff_of_nonneg (by intros; positivity)).1 z i (mem_univ _)
  obtain ⟨v, hv⟩ := LinearMap.surjective_of_injective inj fun i => b i
  --> v : Fin n → ℝ;  hv : L v = fun i => b ↑i
  refine ⟨ex v, ?_⟩
  --> ⊢ quad n Y b ≤ 2 * ∑ i ∈ range n, ex v i * b i - quad n R (ex v)
  have := (le_add_of_nonneg_right (by positivity)).trans (h (ex v))
  --> this : quad n Y (lin n R (ex v)) ≤ quad n R (ex v)
  rw [q] at this ⊢; simp only [quad, sum_range, k, hv, mul_comm (ex v _)] at this ⊢; /-> this : ∑ x, ∑ x_1, b ↑x * Y ↑x ↑x_1 * b ↑x_1 ≤ ∑ x, b ↑x * ex v ↑x  ⊢ ∑ i, ∑ i_1, b ↑i * Y ↑i ↑i_1 * b ↑i_1 ≤ 2 * ∑ i, b ↑i * ex v ↑i - ∑ x, b ↑x * ex v ↑x -/ linarith
end
end

-- Module Mul
def Mul.Facts : Prop :=
  (∀ «e» : ℕ, «e» < (2 : ℕ) → (∀ «k» : ℕ, «k» < (Numerics.«mn» «e») → (((0 : ℝ) ≤ (Numerics.«ms» «e» «k»)) ∧ ((0 : ℝ) ≤ (Numerics.«mc» «e» «k»))))) ∧
  (∀ «e» : ℕ, «e» < (2 : ℕ) → (((0 : ℕ) < (Numerics.«mn» «e»)) ∧ (((Numerics.«ms» «e» (0 : ℕ)) = (0 : ℝ)) ∧ ((1 : ℝ) ≤ (((Numerics.«me» (30000 : ℕ)) + (0.06 : ℝ)) * (Numerics.«mc» «e» (0 : ℕ))))))) ∧
  (∀ «e» : ℕ, «e» < (2 : ℕ) → (∀ «i» : ℕ, «i» < (30000 : ℕ) → ((1 : ℝ) ≤ (((Numerics.«me» «i») + (0.06 : ℝ)) * (∑ «k» ∈ Finset.range (Numerics.«mn» «e»), ((Numerics.«mc» «e» «k») * (Real.exp (-(((Numerics.«ms» «e» «k») * (Numerics.«me» («i» + (1 : ℕ)))) / (2 : ℝ)))))))))) ∧
  True
section
noncomputable section
open QM Finset Real Numerics
open scoped RealInnerProductSpace FourierTransform
def wk (n : ℕ) (s : ℝ) (k : Space) : ℝ := (4 * π^2 * ‖k‖^2)^n * exp (-(π^2 * s) * ‖k‖^2)
lemma wk_rapid (n) {s} (h : 0 < s) : Rapid (wk n s) := by
  have : Rapid fun k : Space => exp (-(π^2 * s) * ‖k - 0‖^2) := by fun_prop (disch := positivity)
  simp only [sub_zero] at this
  --> this : Rapid fun k => rexp (-(π ^ 2 * s) * ‖k‖ ^ 2)
  exact Rapid.slow_mul this (by fun_prop)
lemma wk_nn (n s k) : 0 ≤ wk n s k := by unfold wk; /-> ⊢ 0 ≤ (4 * π ^ 2 * ‖k‖ ^ 2) ^ n * rexp (-(π ^ 2 * s) * ‖k‖ ^ 2) -/ positivity
@[fun_prop] lemma wk_cont (n s) : Continuous (wk n s) := by unfold wk; /-> ⊢ Continuous fun k => (4 * π ^ 2 * ‖k‖ ^ 2) ^ n * rexp (-(π ^ 2 * s) * ‖k‖ ^ 2) -/ fun_prop
def ek (P k : Space) : ℂ := Complex.exp ((-2 * π * ⟪P, k⟫ : ℝ) * Complex.I)
lemma ek_norm (P k) : ‖ek P k‖ = 1 := Complex.norm_exp_ofReal_mul_I _
def ck (D k : Space) := cos (2 * π * ⟪D, k⟫)
lemma ek_inner (P Q k) : ⟪ek P k, ek Q k⟫ = ck (P - Q) k := by
  simp only [Complex.inner, Complex.mul_re, Complex.conj_re, Complex.conj_im, ek, Complex.exp_ofReal_mul_I_re, Complex.exp_ofReal_mul_I_im, ck, inner_sub_left, mul_sub, cos_sub, neg_mul, cos_neg, sin_neg]; ring
lemma ck_le (D k) : ‖ck D k‖ ≤ 1 := abs_cos_le_one _
lemma wc_int (n) {s} (h : 0 < s) (D) : Integrable fun k => wk n s k * ck D k :=
  (wk_rapid n h).integrable.mul_bdd (Continuous.aestronglyMeasurable (by unfold ck; fun_prop)) (.of_forall (ck_le D))
lemma J0 {s} (h : 0 < s) (D) : ∫ k, wk 0 s k * ck D k = o0 s (‖D‖^2) := by
  have hb : 0 < ((π^2 * s : ℝ) : ℂ).re := by rw [Complex.ofReal_re]; /-> ⊢ 0 < π ^ 2 * s -/ positivity
  have a := GaussianFourier.integral_cexp_neg_mul_sq_norm_add hb (2 * π * Complex.I) D
  --> a : ∫ (v : Space), Complex.exp (-↑(π ^ 2 * s) * ↑‖v‖ ^ 2 + 2 * ↑π * Complex.I * ↑⟪D, v⟫) = (↑π / ↑(π ^ 2 * s)) ^ (↑(Module.finrank ℝ Space) / 2) * Complex.exp ((2 * ↑π * Complex.I) ^ 2 * ↑‖D‖ ^ 2 / (4 * ↑(π ^ 2 * s)))
  have b := integral_re (GaussianFourier.integrable_cexp_neg_mul_sq_norm_add hb (2 * π * Complex.I) D)
  --> b : ∫ (x : Space), RCLike.re (Complex.exp (-↑(π ^ 2 * s) * ↑‖x‖ ^ 2 + 2 * ↑π * Complex.I * ↑⟪D, x⟫)) = RCLike.re (∫ (x : Space), Complex.exp (-↑(π ^ 2 * s) * ↑‖x‖ ^ 2 + 2 * ↑π * Complex.I * ↑⟪D, x⟫))
  have c : (π / ((π^2 * s : ℝ) : ℂ)) ^ (Module.finrank ℝ Space / 2 : ℂ) = (o0 s 0 : ℂ) := by
    have : o0 s 0 = (π / (π^2 * s)) ^ (3/2 : ℝ) := by
      rw [rpow_div_two_eq_sqrt _ (by positivity), rpow_ofNat]; /-> ⊢ o0 s 0 = √(π / (π ^ 2 * s)) ^ 3 -/ sqeq
    rw [this, Complex.ofReal_cpow (by positivity)]; /-> ⊢ (↑π / ↑(π ^ 2 * s)) ^ (↑(Module.finrank ℝ Space) / 2) = ↑(π / (π ^ 2 * s)) ^ ↑(3 / 2) -/ simp
  have d : (2 * π * Complex.I)^2 * (‖D‖ : ℂ)^2 / (4 * ((π^2 * s : ℝ) : ℂ)) = ((-(1/s) * ‖D‖^2 : ℝ) : ℂ) := by
    have : (π : ℂ) ≠ 0 := by simp
    simp only [mul_pow, Complex.I_sq]; push_cast; field_simp; /-> ⊢ -(2 ^ 2 * ↑‖D‖ ^ 2 / ↑s) = -(↑‖D‖ ^ 2 * 4 / ↑s) -/ ring
  rw [a, c, d, ← Complex.ofReal_exp, ← Complex.ofReal_mul, ← o0_eq] at b
  --> b : … = RCLike.re ↑(o0 s (‖D‖ ^ 2))
  refine Eq.trans ?_ b; congr 1; ext k
  --> k : Space
  --> ⊢ wk 0 s k * ck D k = RCLike.re (Complex.exp (-↑(π ^ 2 * s) * ↑‖k‖ ^ 2 + 2 * ↑π * Complex.I * ↑⟪D, k⟫))
  simp [wk, ck, Complex.exp_re, sq]
lemma Jd (n) {s} (h : 0 < s) (D) : HasDerivAt (fun s => ∫ k, wk n s k * ck D k) (-1/4 * ∫ k, wk (n+1) s k * ck D k) s := by
  rw [← integral_const_mul]
  --> ⊢ HasDerivAt (fun s => ∫ (k : Space), wk n s k * ck D k) (∫ (a : Space), -1 / 4 * (wk (n + 1) s a * ck D a)) s
  refine (hasDerivAt_integral_of_dominated_loc_of_deriv_le (F' := fun s k => -1/4 * (wk (n+1) s k * ck D k)) (bound := wk (n+1) (s/2)) (Ioi_mem_nhds (half_lt_self h))
    (.of_forall fun _ => Continuous.aestronglyMeasurable (by unfold ck; fun_prop)) (wc_int n h D) ((wc_int _ h D).const_mul _).1 (.of_forall fun k t ht => ?_) (wk_rapid _ (half_pos h)).integrable (.of_forall fun k t _ => ?_)).2
  --> k : Space;  t : ℝ;  ht : t ∈ Set.Ioi (s / 2)
  --> ⊢ ‖-1 / 4 * (wk (n + 1) t k * ck D k)‖ ≤ wk (n + 1) (s / 2) k
  · have a : wk (n+1) t k ≤ wk (n+1) (s/2) k := by unfold wk; gcongr; /-> ⊢ s / 2 ≤ t -/ exact le_of_lt ht
    have b := ck_le D k; have c := wk_nn (n+1) t k
    --> b : ‖ck D k‖ ≤ 1;  c : 0 ≤ wk (n + 1) t k
    rw [norm_mul, norm_mul, norm_of_nonneg c]; norm_num at b ⊢; /-> b : |ck D k| ≤ 1  ⊢ 1 / 4 * (wk (n + 1) t k * |ck D k|) ≤ wk (n + 1) (s / 2) k -/ nlinarith
  --> k : Space;  t : ℝ;  x✝ : t ∈ Set.Ioi (s / 2)
  --> ⊢ HasDerivAt (fun x => wk n x k * ck D k) (-1 / 4 * (wk (n + 1) t k * ck D k)) t
  · exact ((((((hasDerivAt_id' t).const_mul (π^2)).fun_neg.mul_const (‖k‖^2)).exp).const_mul ((4 * π^2 * ‖k‖^2)^n)).mul_const (ck D k)).congr_deriv (by unfold wk; /-> ⊢ (4 * π ^ 2 * ‖k‖ ^ 2) ^ n * (rexp (-(π ^ 2 * t) * ‖k‖ ^ 2) * (-(π ^ 2 * 1) * ‖k‖ ^ 2)) * ck D k = -1 / 4 * ((4 * π ^ 2 * ‖k‖ ^ 2) ^ (n + 1) * rexp (-(π ^ 2 * t) * ‖k‖ ^ 2) * ck D k) -/ ring)
lemma o0_d {s} (h : 0 < s) (d) : HasDerivAt (fun s => o0 s d) (-1/4 * oo 1 s d) s := by
  have p : 0 < pc := by unfold pc; /-> ⊢ 0 < π * √π -/ positivity
  have i := hasDerivAt_id' s
  --> i : HasDerivAt (fun x => x) 1 s
  refine (((hasDerivAt_const s (-d)).fun_div i h.ne').exp.fun_div ((i.fun_mul (i.sqrt h.ne')).mul_const pc) (by positivity)).congr_deriv ?_
  --> ⊢ (rexp (-d / s) * ((0 * s - -d * 1) / s ^ 2) * (s * √s * pc) - rexp (-d / s) * ((1 * √s + s * (1 / (2 * √s))) * pc)) / (s * √s * pc) ^ 2 = -1 / 4 * oo 1 s d
  simp only [oo, o0, one_ne_zero, if_false, if_true]
  --> ⊢ … = -1 / 4 * (rexp (-d / s) / (s * √s * pc) * (6 / s - 4 * d / s ^ 2))
  obtain ⟨t, ht, rfl⟩ : ∃ t, 0 < t ∧ s = t^2 := ⟨√s, by positivity, (sq_sqrt h.le).symm⟩
  --> ⊢ (rexp (-d / t ^ 2) * ((0 * t ^ 2 - -d * 1) / (t ^ 2) ^ 2) * (t ^ 2 * √(t ^ 2) * pc) - rexp (-d / t ^ 2) * ((1 * √(t ^ 2) + t ^ 2 * (1 / (2 * √(t ^ 2)))) * pc)) / (t ^ 2 * √(t ^ 2) * pc) ^ 2 = -1 / 4 * (rexp (-d / t ^ 2) / (t ^ 2 * √(t ^ 2) * pc) * (6 / t ^ 2 - 4 * d / (t ^ 2) ^ 2))
  rw [sqrt_sq ht.le]; field_simp; /-> ⊢ ((t ^ 2 * 0 - -d) * 2 - t ^ 2 * (2 + 1)) * 4 = -(2 * (t ^ 2 * 6 - d * 4)) -/ ring
lemma J1 {s} (h : 0 < s) (D) : ∫ k, wk 1 s k * ck D k = oo 1 s (‖D‖^2) := by
  have := (Jd 0 h D).unique ((o0_d h _).congr_of_eventuallyEq ((lt_mem_nhds h).mono fun t ht => J0 ht D)); /-> this : -1 / 4 * ∫ (k : Space), wk (0 + 1) s k * ck D k = -1 / 4 * oo 1 s (‖D‖ ^ 2) -/ linarith
lemma Jn {n} (hn : n ≤ 2) {s} (h : 0 < s) (D) : ∫ k, wk n s k * ck D k = oo n s (‖D‖^2) := by
  interval_cases n
  --> hn : 0 ≤ 2  ⊢ ∫ (k : Space), wk 0 s k * ck D k = oo 0 s (‖D‖ ^ 2)
  · exact J0 h D
  --> hn : 1 ≤ 2  ⊢ ∫ (k : Space), wk 1 s k * ck D k = oo 1 s (‖D‖ ^ 2)
  · exact J1 h D
  --> hn : 2 ≤ 2  ⊢ ∫ (k : Space), wk 2 s k * ck D k = oo 2 s (‖D‖ ^ 2)
  have i := hasDerivAt_id' s
  --> i : HasDerivAt (fun x => x) 1 s
  have a := (o0_d h (‖D‖^2)).fun_mul (((hasDerivAt_const s 6).fun_div i h.ne').fun_sub ((hasDerivAt_const s (4 * ‖D‖^2)).fun_div (i.fun_pow 2) (by positivity)))
  --> a : HasDerivAt (fun i => o0 i (‖D‖ ^ 2) * (6 / i - 4 * ‖D‖ ^ 2 / i ^ 2)) (-1 / 4 * oo 1 s (‖D‖ ^ 2) * (6 / s - 4 * ‖D‖ ^ 2 / s ^ 2) + o0 s (‖D‖ ^ 2) * ((0 * s - 6 * 1) / s ^ 2 - (0 * s ^ 2 - 4 * ‖D‖ ^ 2 * (↑2 * s ^ (2 - 1) * 1)) / (s ^ 2) ^ 2)) s
  have := (Jd 1 h D).unique (a.congr_of_eventuallyEq ((lt_mem_nhds h).mono fun t ht => J1 ht D))
  --> this : -1 / 4 * ∫ (k : Space), wk (1 + 1) s k * ck D k = -1 / 4 * oo 1 s (‖D‖ ^ 2) * (6 / s - 4 * ‖D‖ ^ 2 / s ^ 2) + o0 s (‖D‖ ^ 2) * ((0 * s - 6 * 1) / s ^ 2 - (0 * s ^ 2 - 4 * ‖D‖ ^ 2 * (↑2 * s ^ (2 - 1) * 1)) / (s ^ 2) ^ 2)
  refine mul_left_cancel₀ (a := -1/4) (by norm_num) (this.trans ?_)
  --> ⊢ -1 / 4 * oo 1 s (‖D‖ ^ 2) * (6 / s - 4 * ‖D‖ ^ 2 / s ^ 2) + o0 s (‖D‖ ^ 2) * ((0 * s - 6 * 1) / s ^ 2 - (0 * s ^ 2 - 4 * ‖D‖ ^ 2 * (↑2 * s ^ (2 - 1) * 1)) / (s ^ 2) ^ 2) = -1 / 4 * oo 2 s (‖D‖ ^ 2)
  simp [oo]; field_simp; /-> ⊢ o0 s (‖D‖ ^ 2) * (-(6 * s - 4 * ‖D‖ ^ 2) ^ 2 + 4 * s * (-(6 * s) - -(4 * ‖D‖ ^ 2 * 2))) = -(o0 s (‖D‖ ^ 2) * (s * (s * 60 - ‖D‖ ^ 2 * 80) + ‖D‖ ^ 4 * 16)) -/ ring
def NN (u : Space → ℝ) := TK u u + 0.06 * ∫ x, u x ^ 2
lemma TK_self {u} (h : Trial u) : TK u u = (∫ x, gradSq u x) / 2 := by rw [TK, form₁_self (by fun_prop) h]; simp
def Has (f : Space → ℝ) (a : ℝ) := Integrable f ∧ ∫ k, f k = a
lemma Has.add {f g a b} (h : Has f a) (k : Has g b) : Has (fun x => f x + g x) (a + b) := ⟨h.1.add k.1, by rw [integral_add h.1 k.1, h.2, k.2]⟩
lemma Has.mul {f a} (h : Has f a) (c : ℝ) : Has (fun x => c * f x) (c * a) := ⟨h.1.const_mul c, by rw [integral_const_mul, h.2]⟩
lemma Has.sum {ι : Type} (s : Finset ι) {f : ι → Space → ℝ} {a : ι → ℝ} (h : ∀ i ∈ s, Has (f i) (a i)) : Has (fun x => ∑ i ∈ s, f i x) (∑ i ∈ s, a i) := …  -- left out, as it's much like another proof
lemma Has.cg {f g a} (h : Has f a) (e : ∀ x, g x = f x) : Has g a := by rwa [funext e]
lemma Has.le {f g a b} (h : Has f a) (k : Has g b) (e : ∀ x, f x ≤ g x) : a ≤ b := h.2 ▸ k.2 ▸ integral_mono h.1 k.1 e
open LineDeriv in
lemma planch {u} (h : Test u) : Has (fun k => (2 * π^2 * ‖k‖^2 + 0.06) * ‖∫ x, u x • ek x k‖^2) (NN u) := by
  let U : SchwartzMap Space ℂ := (h.compact.comp_left Complex.ofReal_zero).toSchwartzMap (Complex.ofRealCLM.contDiff.comp h.smooth)
  have hU (x) : U x = u x := rfl
  have p (f : SchwartzMap Space ℂ) : Has (fun k => ‖𝓕 f k‖^2) (∫ x, ‖f x‖^2) := ⟨((𝓕 f).memLp 2).integrable_norm_pow (by norm_num), f.integral_norm_sq_fourier⟩
  have e (k) : ∫ x, u x • ek x k = 𝓕 U k := by
    rw [SchwartzMap.fourier_coe, Real.fourier_eq']; congr 1; ext x; /-> x : Space  ⊢ u x • ek x k = Complex.exp (↑(-2 * π * ⟪x, k⟫) * Complex.I) • U x -/ rw [hU, ek, Complex.real_smul, smul_eq_mul, mul_comm]
  have d (v x) : (∂_{(v : Space)} U) x = (pd v u x : ℂ) := by
    rw [SchwartzMap.lineDerivOp_apply_eq_fderiv]
    --> ⊢ (fderiv ℝ (⇑U) x) v = ↑(pd v u x)
    exact congrArg (fun L => L v) (Complex.ofRealCLM.hasFDerivAt.comp x (h.smooth.differentiable (by simp) x).hasFDerivAt).fderiv
  --> d : ∀ (v x : Space), (∂_{v} U) x = ↑(pd v u x)
  have f (j k) : ‖𝓕 (∂_{unit j} U) k‖^2 = 4 * π^2 * k j^2 * ‖𝓕 U k‖^2 := by
    have : (inner ℝ · (unit j)).HasTemperateGrowth := by fun_prop
    rw [SchwartzMap.fourier_lineDerivOp_eq]; simp [this, mul_pow]; simp [unit, EuclideanSpace.inner_single_right]; /-> ⊢ 2 ^ 2 * π ^ 2 * (k.ofLp j ^ 2 * ‖(𝓕 U) k‖ ^ 2) = 4 * π ^ 2 * k.ofLp j ^ 2 * ‖(𝓕 U) k‖ ^ 2 -/ ring
  --> f : ∀ (j : Fin 3) (k : Space), ‖(𝓕 (∂_{unit j} U)) k‖ ^ 2 = 4 * π ^ 2 * k.ofLp j ^ 2 * ‖(𝓕 U) k‖ ^ 2
  have := (Has.sum univ fun j _ => (p (∂_{unit j} U)).mul (1/2)).add ((p U).mul 0.06)
  --> this : Has (fun x => ∑ i, 1 / 2 * ‖(𝓕 (∂_{unit i} U)) x‖ ^ 2 + 6e-2 * ‖(𝓕 U) x‖ ^ 2) ((∑ i, 1 / 2 * ∫ (x : Space), ‖(∂_{unit i} U) x‖ ^ 2) + 6e-2 * ∫ (x : Space), ‖U x‖ ^ 2)
  convert this using 1
  --> ⊢ … = fun x => ∑ i, 1 / 2 * ‖(𝓕 (∂_{unit i} U)) x‖ ^ 2 + 6e-2 * ‖(𝓕 U) x‖ ^ 2
  · ext k; simp only [f, e, EuclideanSpace.norm_sq_eq, Fin.sum_univ_three, norm_eq_abs, sq_abs]; /-> k : Space  ⊢ (2 * π ^ 2 * (k.ofLp 0 ^ 2 + k.ofLp 1 ^ 2 + k.ofLp 2 ^ 2) + 6e-2) * ‖(𝓕 U) k‖ ^ 2 = 1 / 2 * (4 * π ^ 2 * k.ofLp 0 ^ 2 * ‖(𝓕 U) k‖ ^ 2) + 1 / 2 * (4 * π ^ 2 * k.ofLp 1 ^ 2 * ‖(𝓕 U) k‖ ^ 2) + 1 / 2 * (4 * π ^ 2 * k.ofLp 2 ^ 2 * ‖(𝓕 U) k‖ ^ 2) + 6e-2 * ‖(𝓕 U) k‖ ^ 2 -/ ring
  --> ⊢ NN u = (∑ i, 1 / 2 * ∫ (x : Space), ‖(∂_{unit i} U) x‖ ^ 2) + 6e-2 * ∫ (x : Space), ‖U x‖ ^ 2
  · simp only [NN, TK_eq h.trial h.trial, d, hU, Complex.norm_real, norm_eq_abs, sq_abs, ← sq]; congr 1; /-> ⊢ ∑ x, (∫ (x_1 : Space), pd (unit x) u x_1 ^ 2) / 2 = ∑ x, 1 / 2 * ∫ (x_1 : Space), pd (unit x) u x_1 ^ 2 -/ sring
lemma parsev {u} (h : Test u) {n} (hn : n ≤ 2) (g : Ga) : Has (fun k => wk n (g.c 3) k * ⟪ek (pt g.c) k, ∫ x, u x • ek x k⟫) (∫ x, g.at n x * u x) := by
  have i : Integrable (Function.uncurry fun k x => wk n (g.c 3) k * u x * ck (pt g.c - x) k) (volume.prod volume) :=
    ((wk_rapid n g.pos).integrable.mul_prod h.integrable).mul_bdd (Continuous.aestronglyMeasurable (by unfold ck; fun_prop)) (.of_forall fun _ => ck_le _ _)
  refine Has.cg ⟨i.integral_prod_left, (integral_integral_swap i).trans ?_⟩ fun k => ?_
  --> ⊢ ∫ (y : Space) (x : Space), wk n (g.c 3) x * u y * ck (pt g.c - y) x = ∫ (x : Space), Ga.at n g x * u x
  · congr 1; ext x; /-> x : Space  ⊢ ∫ (x_1 : Space), wk n (g.c 3) x_1 * u x * ck (pt g.c - x) x_1 = Ga.at n g x * u x -/ simp only [mul_right_comm _ (u x), integral_mul_const, Jn hn g.pos, Ga.at, norm_sub_rev]
  --> k : Space
  --> ⊢ … = ∫ (y : Space), Function.uncurry (fun k x => wk n (g.c 3) k * u x * ck (pt g.c - x) k) (k, y)
  · rw [← integral_inner, ← integral_const_mul]
    --> ⊢ ∫ (a : Space), wk n (g.c 3) k * ⟪ek (pt g.c) k, u a • ek a k⟫ = …
    · simp only [real_inner_smul_right, ek_inner, Function.uncurry, mul_assoc]
    --> ⊢ Integrable (fun x => u x • ek x k) volume
    · exact h.integrable.smul_bdd 1 (Continuous.aestronglyMeasurable (by unfold ek; fun_prop)) (.of_forall fun x => (ek_norm x k).le)
lemma mult_ge (F : Mul.Facts) {e} (he : e < 2) {E : ℝ} (h : 0 ≤ E) : 1 ≤ (E + 0.06) * ∑ k ∈ range (mn e), mc e k * exp (-(ms e k * E / 2)) := by
  have a := F.1 e he; obtain ⟨b, c, d⟩ := F.2.1 e he
  --> a : ∀ k < mn e, 0 ≤ ms e k ∧ 0 ≤ mc e k;  b : 0 < mn e;  c : ms e 0 = 0
  --> d : 1 ≤ (me 30000 + 6e-2) * mc e 0
  have p (E) : ∀ k ∈ range (mn e), 0 ≤ mc e k * exp (-(ms e k * E / 2)) := fun k hk => mul_nonneg (a k (mem_range.1 hk)).2 (exp_pos _).le
  rcases le_total (me 30000) E with l | l
  --> l : me 30000 ≤ E
  · have := single_le_sum (p E) (mem_range.2 b); simp only [c, zero_mul, zero_div, neg_zero, exp_zero, mul_one] at this
    --> this : mc e 0 ≤ ∑ x ∈ range (mn e), mc e x * rexp (-(ms e x * E / 2))
    exact d.trans (mul_le_mul (add_le_add l le_rfl) this (a 0 b).2 (by positivity))
  --> l : E ≤ me 30000
  · obtain ⟨i, hi, x, y⟩ := exists_mesh_cell me (m := 30000) (x := E) (by norm_num) ⟨by simpa [me] using h, l⟩
    --> i : ℕ;  hi : i < 30000;  x : me i ≤ E;  y : E ≤ me (i + 1)
    have f := F; simp only [Mul.Facts, and_true] at f
    --> f : (∀ e < 2, ∀ k < mn e, 0 ≤ ms e k ∧ 0 ≤ mc e k) ∧ (∀ e < 2, 0 < mn e ∧ ms e 0 = 0 ∧ 1 ≤ (me 30000 + 6e-2) * mc e 0) ∧ ∀ e < 2, ∀ i < 30000, 1 ≤ (me i + 6e-2) * ∑ k ∈ range (mn e), mc e k * rexp (-(ms e k * me (i + 1) / 2))
    refine (f.2.2 e he i hi).trans (mul_le_mul (add_le_add x le_rfl) (sum_le_sum fun k hk => ?_) (sum_nonneg (p _)) (by positivity))
    --> k : ℕ;  hk : k ∈ range (mn e)
    --> ⊢ mc e k * rexp (-(ms e k * me (i + 1) / 2)) ≤ mc e k * rexp (-(ms e k * E / 2))
    obtain ⟨_, _⟩ := a k (mem_range.1 hk); /-> left✝ : 0 ≤ ms e k;  right✝ : 0 ≤ mc e k -/ gcongr
lemma dual_test (F : Mul.Facts) {e} (he : e < 2) {ι : Type} (s : Finset ι) (n : ι → ℕ) (hn : ∀ i, n i ≤ 1) (g : ι → Ga) (c : ι → ℝ) {u} (h : Test u) :
    2 * ∑ i ∈ s, c i * ∫ x, (g i).at (n i) x * u x ≤ NN u + ∑ i ∈ s, c i * ∑ j ∈ s, c j * gm e (n i + n j) ((g i).c 3 + (g j).c 3) (d2 (g i).c (g j).c) := by
  let m (k : Space) := ∑ l ∈ range (mn e), mc e l * exp (-(ms e l * (2 * π^2 * ‖k‖^2) / 2))
  let A (i k) := wk (n i) ((g i).c 3) k • ek (pt (g i).c) k
  have a (i j) : Has (fun k => m k * ⟪A i k, A j k⟫) (gm e (n i + n j) ((g i).c 3 + (g j).c 3) (d2 (g i).c (g j).c)) := by
    have p (l) (hl : l ∈ range (mn e)) := add_pos_of_pos_of_nonneg (add_pos (g i).pos (g j).pos) (F.1 e he l (mem_range.1 hl)).1
    --> p : ∀ l ∈ range (mn e), 0 < (g i).c 3 + (g j).c 3 + ms e l
    rw [d2_eq]
    --> ⊢ Has (fun k => m k * ⟪A i k, A j k⟫) (gm e (n i + n j) ((g i).c 3 + (g j).c 3) (‖pt (g i).c - pt (g j).c‖ ^ 2))
    refine (Has.sum _ fun l hl => Has.mul ⟨wc_int _ (p l hl) _, Jn (add_le_add (hn i) (hn j)) (p l hl) _⟩ (mc e l)).cg fun k => ?_
    --> k : Space
    --> ⊢ m k * ⟪A i k, A j k⟫ = ∑ i_1 ∈ range (mn e), mc e i_1 * (wk (n i + n j) ((g i).c 3 + (g j).c 3 + ms e i_1) k * ck (pt (g i).c - pt (g j).c) k)
    simp only [m, A, real_inner_smul_right, real_inner_smul_left, ek_inner, sum_mul]; refine sum_congr rfl fun l _ => ?_
    --> l : ℕ;  x✝ : l ∈ range (mn e)
    --> ⊢ mc e l * rexp (-(ms e l * (2 * π ^ 2 * ‖k‖ ^ 2) / 2)) * (wk (n j) ((g j).c 3) k * (wk (n i) ((g i).c 3) k * ck (pt (g i).c - pt (g j).c) k)) = mc e l * (wk (n i + n j) ((g i).c 3 + (g j).c 3 + ms e l) k * ck (pt (g i).c - pt (g j).c) k)
    simp only [wk, mul_add, neg_add, add_mul, exp_add]; /-> ⊢ … * ((4 * π ^ 2 * ‖k‖ ^ 2) ^ n j * rexp (-(π ^ 2 * (g j).c 3) * ‖k‖ ^ 2) * ((4 * π ^ 2 * ‖k‖ ^ 2) ^ n i * rexp (-(π ^ 2 * (g i).c 3) * ‖k‖ ^ 2) * ck (pt (g i).c - pt (g j).c) k)) = mc e l * ((4 * π ^ 2 * ‖k‖ ^ 2) ^ (n i + n j) * (rexp (-(π ^ 2 * (g i).c 3) * ‖k‖ ^ 2) * rexp (-(π ^ 2 * (g j).c 3) * ‖k‖ ^ 2) * rexp (-(π ^ 2 * ms e l) * ‖k‖ ^ 2)) * ck (pt (g i).c - pt (g j).c) k) -/ ring_nf
  refine ((Has.sum s fun i _ => (parsev h ((hn i).trans one_le_two) (g i)).mul (c i)).mul 2).le ((planch h).add (Has.sum s fun i _ => (Has.sum s fun j _ => (a i j).mul (c j)).mul (c i))) fun k => ?_
  --> k : Space
  --> ⊢ 2 * ∑ i ∈ s, c i * (wk (n i) ((g i).c 3) k * ⟪ek (pt (g i).c) k, ∫ (x : Space), u x • ek x k⟫) ≤ (2 * π ^ 2 * ‖k‖ ^ 2 + 6e-2) * ‖∫ (x : Space), u x • ek x k‖ ^ 2 + ∑ i ∈ s, c i * ∑ i_1 ∈ s, c i_1 * (m k * ⟪A i k, A i_1 k⟫)
  generalize (∫ x, u x • ek x k) = U
  --> U : ℂ
  --> ⊢ 2 * ∑ i ∈ s, c i * (wk (n i) ((g i).c 3) k * ⟪ek (pt (g i).c) k, U⟫) ≤ (2 * π ^ 2 * ‖k‖ ^ 2 + 6e-2) * ‖U‖ ^ 2 + …
  have b : 1 ≤ _ * m k := mult_ge F he (E := 2 * π^2 * ‖k‖^2) (by positivity)
  --> b : 1 ≤ (2 * π ^ 2 * ‖k‖ ^ 2 + 6e-2) * m k
  have p : 0 < 2 * π^2 * ‖k‖^2 + 0.06 := by positivity
  generalize 2 * π^2 * ‖k‖^2 + 0.06 = N at b p
  --> N : ℝ;  b : 1 ≤ N * m k;  p : 0 < N  ⊢ … ≤ N * ‖U‖ ^ 2 + …
  have key (B : ℂ) : 2 * ⟪B, U⟫ ≤ N * ‖U‖^2 + m k * ⟪B, B⟫ := by
    rw [real_inner_self_eq_norm_sq]; refine le_of_mul_le_mul_left ?_ p
    --> ⊢ N * (2 * ⟪B, U⟫) ≤ N * (N * ‖U‖ ^ 2 + m k * ‖B‖ ^ 2)
    nlinarith [mul_le_mul_of_nonneg_left (real_inner_le_norm B U) p.le, sq_nonneg (N * ‖U‖ - ‖B‖), mul_le_mul_of_nonneg_right b (sq_nonneg ‖B‖)]
  convert key (∑ i ∈ s, c i • A i k) using 2
  --> ⊢ ∑ i ∈ s, c i * (wk (n i) ((g i).c 3) k * ⟪ek (pt (g i).c) k, U⟫) = ⟪∑ i ∈ s, c i • A i k, U⟫
  · simp only [sum_inner, A, real_inner_smul_left]
  --> ⊢ … = m k * ⟪∑ i ∈ s, c i • A i k, ∑ i ∈ s, c i • A i k⟫
  · rw [sum_inner]; simp only [inner_sum, real_inner_smul_left, real_inner_smul_right, mul_sum]; /-> ⊢ ∑ x ∈ s, ∑ i ∈ s, c x * (c i * (m k * ⟪A x k, A i k⟫)) = ∑ x ∈ s, ∑ i ∈ s, m k * (c i * (c x * ⟪A x k, A i k⟫)) -/ sring
lemma dual_trial (F : Mul.Facts) {e} (he : e < 2) {ι : Type} (s : Finset ι) (n : ι → ℕ) (hn : ∀ i, n i ≤ 1) (g : ι → Ga) (c : ι → ℝ) {u} (h : Trial u) (t : ℝ) :
    2 * t * ∑ i ∈ s, c i * ∫ x, (g i).at (n i) x * u x ≤ NN u + t^2 * ∑ i ∈ s, c i * ∑ j ∈ s, c j * gm e (n i + n j) ((g i).c 3 + (g j).c 3) (d2 (g i).c (g j).c) := by
  generalize hG : ∑ i ∈ s, c i * ∑ j ∈ s, c j * gm e (n i + n j) ((g i).c 3 + (g j).c 3) (d2 (g i).c (g j).c) = G
  --> G : ℝ
  --> hG : ∑ i ∈ s, c i * ∑ j ∈ s, c j * gm e (n i + n j) ((g i).c 3 + (g j).c 3) (d2 (g i).c (g j).c) = G
  --> ⊢ 2 * t * ∑ i ∈ s, c i * ∫ (x : Space), Ga.at (n i) (g i) x * u x ≤ NN u + t ^ 2 * G
  have l {u} (h : Trial u) : t * ∑ i ∈ s, c i * ∫ x, (g i).at (n i) x * u x = ∫ x, (t * ∑ i ∈ s, c i * (g i).at (n i) x) * u x := by
    simp only [sum_mul, mul_assoc]; /-> ⊢ … = ∫ (x : Space), t * ∑ x_1 ∈ s, c x_1 * (Ga.at (n x_1) (g x_1) x * u x) -/ isplit
  have k {u} (h : Test u) (r : ℝ) : 2 * r * (t * ∑ i ∈ s, c i * ∫ x, (g i).at (n i) x * u x) ≤ NN u + r^2 * (t^2 * G) := by
    have := dual_test F he s n hn g (fun i => r * (t * c i)) h
    --> this : 2 * ∑ i ∈ s, r * (t * c i) * ∫ (x : Space), Ga.at (n i) (g i) x * u x ≤ NN u + ∑ i ∈ s, r * (t * c i) * ∑ j ∈ s, r * (t * c j) * gm e (n i + n j) ((g i).c 3 + (g j).c 3) (d2 (g i).c (g j).c)
    simp only [mul_assoc, ← mul_sum, mul_left_comm (c _) r, mul_left_comm (c _) t, hG] at this; /-> this : 2 * (r * (t * ∑ i ∈ s, c i * ∫ (x : Space), Ga.at (n i) (g i) x * u x)) ≤ NN u + r * (t * (r * (t * G))) -/ linarith
  have p : 0 ≤ t^2 * G := by simpa [NN, TK, form₁, pd_const] using k (u := fun _ => 0) ⟨contDiff_const, HasCompactSupport.zero⟩ 1
  generalize t^2 * G = H at k p
  --> H : ℝ;  k : ∀ {u : Space → ℝ}, Test u → ∀ (r : ℝ), … ≤ NN u + r ^ 2 * H;  p : 0 ≤ H
  --> ⊢ 2 * t * ∑ i ∈ s, c i * ∫ (x : Space), Ga.at (n i) (g i) x * u x ≤ NN u + H
  refine le_of_forall_pos_le_add fun ε hε => ?_
  --> ε : ℝ;  hε : 0 < ε  ⊢ 2 * t * ∑ i ∈ s, c i * ∫ (x : Space), Ga.at (n i) (g i) x * u x ≤ NN u + H + ε
  have := h.le_form₁ (v := fun _ => 0) (s := range 1) (u := fun _ x => t * ∑ i ∈ s, c i * (g i).at (n i) x) (c := fun _ => -(H + ε)⁻¹) (e := -0.06) (by fun_prop) (by intros; fun_prop) fun v hv => by
    --> v : Space → ℝ;  hv : Test v
    --> ⊢ (-6e-2 * ∫ (x : Space), v x ^ 2) - ∑ a ∈ range 1, -(H + ε)⁻¹ * (∫ (x : Space), (t * ∑ i ∈ s, c i * Ga.at (n i) (g i) x) * v x) ^ 2 ≤ form₁ (fun x => 0) v v
    rw [sum_range_one, ← l hv.trial]; have := k hv
    --> this : ∀ (r : ℝ), 2 * r * (t * ∑ i ∈ s, c i * ∫ (x : Space), Ga.at (n i) (g i) x * v x) ≤ NN v + r ^ 2 * H
    --> ⊢ (-6e-2 * ∫ (x : Space), v x ^ 2) - -(H + ε)⁻¹ * (t * ∑ i ∈ s, c i * ∫ (x : Space), Ga.at (n i) (g i) x * v x) ^ 2 ≤ form₁ (fun x => 0) v v
    generalize (t * ∑ i ∈ s, c i * ∫ x, (g i).at (n i) x * v x) = L at this
    --> L : ℝ;  this : ∀ (r : ℝ), 2 * r * L ≤ NN v + r ^ 2 * H
    --> ⊢ (-6e-2 * ∫ (x : Space), v x ^ 2) - -(H + ε)⁻¹ * L ^ 2 ≤ form₁ (fun x => 0) v v
    have a := this (L / (H+ε)); have b : (H+ε)⁻¹ * L^2 ≤ 2 * (L / (H+ε)) * L - (L / (H+ε))^2 * H := by field_simp; /-> a : 2 * (L / (H + ε)) * L ≤ NN v + (L / (H + ε)) ^ 2 * H  ⊢ (H + ε) * L ^ 2 ≤ L ^ 2 * ((H + ε) * 2 - H) -/ nlinarith [mul_nonneg (sq_nonneg L) hε.le]
    --> a : 2 * (L / (H + ε)) * L ≤ NN v + (L / (H + ε)) ^ 2 * H
    unfold NN TK at a; /-> a : 2 * (L / (H + ε)) * L ≤ (form₁ (fun x => 0) v v + 6e-2 * ∫ (x : Space), v x ^ 2) + (L / (H + ε)) ^ 2 * H -/ linarith
  --> this : (-6e-2 * ∫ (x : Space), u x ^ 2) - ∑ a ∈ range 1, -(H + ε)⁻¹ * (∫ (x : Space), (t * ∑ i ∈ s, c i * Ga.at (n i) (g i) x) * u x) ^ 2 ≤ form₁ (fun x => 0) u u
  rw [sum_range_one, ← l h] at this; rw [mul_assoc]
  --> this : (-6e-2 * ∫ (x : Space), u x ^ 2) - -(H + ε)⁻¹ * (t * ∑ i ∈ s, c i * ∫ (x : Space), Ga.at (n i) (g i) x * u x) ^ 2 ≤ form₁ (fun x => 0) u u
  --> ⊢ 2 * (t * ∑ i ∈ s, c i * ∫ (x : Space), Ga.at (n i) (g i) x * u x) ≤ NN u + H + ε
  generalize (t * ∑ i ∈ s, c i * ∫ x, (g i).at (n i) x * u x) = L at this
  --> L : ℝ;  this : (-6e-2 * ∫ (x : Space), u x ^ 2) - -(H + ε)⁻¹ * L ^ 2 ≤ form₁ (fun x => 0) u u
  --> ⊢ 2 * L ≤ NN u + H + ε
  have b : 2 * L ≤ (H+ε)⁻¹ * L^2 + (H+ε) := by field_simp; /-> ⊢ 2 * L * (H + ε) ≤ L ^ 2 + (H + ε) ^ 2 -/ nlinarith [sq_nonneg (L - (H+ε))]
  unfold NN TK; /-> ⊢ 2 * L ≤ (form₁ (fun x => 0) u u + 6e-2 * ∫ (x : Space), u x ^ 2) + H + ε -/ linarith
end
end

-- Module Cell
def Cell.Facts : Prop :=
  (∀ «e» : ℕ, «e» < (2 : ℕ) → (∀ «b» : ℕ, «b» < (8000 : ℕ) → (∀ «i» : ℕ, «i» < (Numerics.«cnt» «e» «b») → (((Numerics.«nb» «e» «b» «i») < Numerics.«nt») ∧ (∀ «j» : ℕ, «j» < «i» → ((Numerics.«nb» «e» «b» «i») ≠ (Numerics.«nb» «e» «b» «j»))))))) ∧
  (∀ «b» : ℕ, «b» < (8000 : … (the rest restates the numerics in Lean)
section
noncomputable section
open QM Finset Real Numerics
def gL (i : ℕ) : Ga := ⟨gl i, by simp [gl, exp_pos]⟩
def gS (i : ℕ) : Ga := ⟨vsg i, by simp [vsg, exp_pos]⟩
def gV (i : ℕ) : Ga := ⟨vcg i, by simp [vcg, exp_pos]⟩
lemma ti_pos (j) : 0 < ti j := by unfold ti tg; split_ifs; /-> h✝ : j < nl  ⊢ 0 < 1 / gl j 3 -/ exacts [one_div_pos.2 (gL _).pos, one_div_pos.2 (gV _).pos]
def tm (e j : ℕ) (x y z : ℝ) := tc e j * exp (-qd j x y z)
def Inb (X Y Z x y z h : ℝ) := |X - x| ≤ h ∧ |Y - y| ≤ h ∧ |Z - z| ≤ h
lemma gap_le {X x h : ℝ} (c) (H : |X - x| ≤ h) : gap (x - c) h ≤ (X - c)^2 := by
  rw [gap, ← sq_abs (X - c)]; gcongr; refine max_le (abs_nonneg _) ?_; /-> ⊢ |x - c| - h ≤ |X - c| -/ linarith [abs_sub_le x X c, abs_sub_comm x X]
variable {X Y Z x y z h : ℝ}
lemma fb_le (e j) (H : Inb X Y Z x y z h) : tm e j X Y Z ≤ fb e j x y z h := by
  unfold tm fb qd md; have := ti_pos j; split_ifs with c
  --> this : 0 < ti j;  c : 0 < tc e j
  --> ⊢ tc e j * rexp (-(((X - tg j 0) ^ 2 + (Y - tg j 1) ^ 2 + (Z - tg j 2) ^ 2) * ti j)) ≤ tc e j * rexp (-((gap (x - tg j 0) h + gap (y - tg j 1) h + gap (z - tg j 2) h) * ti j))
  · gcongr _ * exp (-((?_ + ?_ + ?_) * _)); /-> ⊢ gap (x - tg j 0) h ≤ (X - tg j 0) ^ 2 -/ exacts [gap_le _ H.1, gap_le _ H.2.1, gap_le _ H.2.2]
  --> this : 0 < ti j;  c : ¬0 < tc e j
  --> ⊢ tc e j * rexp (-(((X - tg j 0) ^ 2 + (Y - tg j 1) ^ 2 + (Z - tg j 2) ^ 2) * ti j)) ≤ 0
  · exact mul_nonpos_of_nonpos_of_nonneg (not_lt.1 c) (exp_pos _).le
lemma ex1_le {t L : ℝ} (h : |t| ≤ L) : exp t - t ≤ ex1 L := by
  have a : exp t - t ≤ exp |t| - |t| := by
    rcases le_total 0 t with p | p
    --> p : 0 ≤ t
    · rw [abs_of_nonneg p]
    --> p : t ≤ 0
    · have := sinh_le_self_iff.2 p; rw [sinh_eq] at this; rw [abs_of_nonpos p]; /-> this : (rexp t - rexp (-t)) / 2 ≤ t  ⊢ rexp t - t ≤ rexp (-t) - -t -/ linarith
  have b : exp L = exp |t| * exp (L - |t|) := by simp [← exp_add]
  unfold ex1; /-> ⊢ rexp t - t ≤ rexp L - L -/ nlinarith [one_le_exp (abs_nonneg t), add_one_le_exp (L - |t|)]
lemma amul {d h : ℝ} (H : |d| ≤ h) (g : ℝ) : -(h * |g|) ≤ d * g ∧ d * g ≤ h * |g| := abs_le.1 (by rw [abs_mul]; gcongr)
def sl (e j m : ℕ) (q : ℝ) (k : ℕ) (t : ℝ) := if m = 1 then slp e j m q * ti j * (t - tg j k) else 0
lemma cst_le (e j m) (H : Inb X Y Z x y z h) : tm e j X Y Z ≤ cst e j m (slp e j m (qd j x y z)) x y z h - 2 * ((X - x) * sl e j m (qd j x y z) 0 x + (Y - y) * sl e j m (qd j x y z) 1 y + (Z - z) * sl e j m (qd j x y z) 2 z) := by
  by_cases hm : m = 1
  swap; /-> hm : ¬m = 1 -/ simpa [cst, sl, hm] using fb_le e j H
  --> hm : m = 1
  simp only [cst, sl, slp, hm, if_true]; have p := ti_pos j; obtain ⟨a, b, c⟩ := H
  --> p : 0 < ti j;  a : |X - x| ≤ h;  b : |Y - y| ≤ h;  c : |Z - z| ≤ h
  --> ⊢ tm e j X Y Z ≤ (tc e j * rexp (-qd j x y z) * if 0 < tc e j then ex1 (2 * h * (|x - tg j 0| + |y - tg j 1| + |z - tg j 2|) * ti j) else 1 - 3 * h * h * ti j) - 2 * ((X - x) * (tc e j * rexp (-qd j x y z) * ti j * (x - tg j 0)) + (Y - y) * (tc e j * rexp (-qd j x y z) * ti j * (y - tg j 1)) + (Z - z) * (tc e j * rexp (-qd j x y z) * ti j * (z - tg j 2)))
  let t := -2 * ((X - x) * (x - tg j 0) + (Y - y) * (y - tg j 1) + (Z - z) * (z - tg j 2)) * ti j
  let d := ((X-x)^2 + (Y-y)^2 + (Z-z)^2) * ti j
  have E : tm e j X Y Z = tc e j * exp (-qd j x y z) * exp (t - d) := by rw [tm, mul_assoc, ← exp_add]; congr 2; simp only [qd, t, d]; /-> ⊢ -(((X - tg j 0) ^ 2 + (Y - tg j 1) ^ 2 + (Z - tg j 2) ^ 2) * ti j) = -(((x - tg j 0) ^ 2 + (y - tg j 1) ^ 2 + (z - tg j 2) ^ 2) * ti j) + (-2 * ((X - x) * (x - tg j 0) + (Y - y) * (y - tg j 1) + (Z - z) * (z - tg j 2)) * ti j - ((X - x) ^ 2 + (Y - y) ^ 2 + (Z - z) ^ 2) * ti j) -/ ring
  rw [E]; split_ifs with s
  --> s : 0 < tc e j  ⊢ tc e j * rexp (-qd j x y z) * rexp (t - d) ≤ tc e j * rexp (-qd j x y z) * … - …
  · have l : |t| ≤ 2 * h * (|x - tg j 0| + |y - tg j 1| + |z - tg j 2|) * ti j := by
      rw [abs_mul, abs_of_pos p]; gcongr ?_ * _
      --> ⊢ |-2 * ((X - x) * (x - tg j 0) + (Y - y) * (y - tg j 1) + (Z - z) * (z - tg j 2))| ≤ …
      obtain ⟨_, _⟩ := amul a (x - tg j 0); obtain ⟨_, _⟩ := amul b (y - tg j 1); obtain ⟨_, _⟩ := amul c (z - tg j 2)
      --> left✝² : -(h * |x - tg j 0|) ≤ (X - x) * (x - tg j 0)
      --> right✝² : (X - x) * (x - tg j 0) ≤ h * |x - tg j 0|
      --> left✝¹ : -(h * |y - tg j 1|) ≤ (Y - y) * (y - tg j 1)
      --> right✝¹ : (Y - y) * (y - tg j 1) ≤ h * |y - tg j 1|
      --> left✝ : -(h * |z - tg j 2|) ≤ (Z - z) * (z - tg j 2)
      --> right✝ : (Z - z) * (z - tg j 2) ≤ h * |z - tg j 2|
      rw [abs_le]; /-> ⊢ -(2 * h * …) ≤ -2 * ((X - x) * (x - tg j 0) + (Y - y) * (y - tg j 1) + (Z - z) * (z - tg j 2)) ∧ -2 * ((X - x) * (x - tg j 0) + (Y - y) * (y - tg j 1) + (Z - z) * (z - tg j 2)) ≤ 2 * h * (|x - tg j 0| + |y - tg j 1| + |z - tg j 2|) -/ constructor <;> linarith
    have := (exp_le_exp.2 (sub_le_self t (by positivity : 0 ≤ d))).trans (sub_le_iff_le_add.1 (ex1_le l))
    --> this : rexp (t - d) ≤ ex1 (2 * h * (|x - tg j 0| + |y - tg j 1| + |z - tg j 2|) * ti j) + t
    refine (mul_le_mul_of_nonneg_left this (by positivity)).trans_eq ?_; simp only [t]; /-> ⊢ tc e j * rexp (-qd j x y z) * (… + -2 * ((X - x) * (x - tg j 0) + (Y - y) * (y - tg j 1) + (Z - z) * (z - tg j 2)) * ti j) = tc e j * rexp (-qd j x y z) * ex1 (2 * h * (|x - tg j 0| + |y - tg j 1| + |z - tg j 2|) * ti j) - … -/ ring
  --> s : ¬0 < tc e j
  --> ⊢ tc e j * rexp (-qd j x y z) * rexp (t - d) ≤ tc e j * rexp (-qd j x y z) * (1 - 3 * h * h * ti j) - …
  · have q {u : ℝ} (k : |u| ≤ h) := sq_le_sq' (abs_le.1 k).1 (abs_le.1 k).2
    --> q : ∀ {u : ℝ}, |u| ≤ h → u ^ 2 ≤ h ^ 2
    have l : d ≤ 3 * h * h * ti j := mul_le_mul_of_nonneg_right (by linarith [q a, q b, q c]) p.le
    have : t - 3 * h * h * ti j + 1 ≤ exp (t - d) := by linarith [add_one_le_exp (t - d)]
    refine (mul_le_mul_of_nonpos_left this (mul_nonpos_of_nonpos_of_nonneg (not_lt.1 s) (exp_pos _).le)).trans_eq ?_; simp only [t]; /-> ⊢ tc e j * rexp (-qd j x y z) * (-2 * ((X - x) * (x - tg j 0) + (Y - y) * (y - tg j 1) + (Z - z) * (z - tg j 2)) * ti j - 3 * h * h * ti j + 1) = … -/ ring
lemma bnd_le (e b) (H : Inb X Y Z x y z h) : rest e b + ∑ i ∈ range (cnt e b), tm e (nb e b i) X Y Z ≤ bnd e b x y z h := by
  have := sum_le_sum (s := range (cnt e b)) fun i _ => cst_le e (nb e b i) (mode (nb e b i) (qd (nb e b i) x y z) h) H
  simp only [sum_sub_distrib, sum_add_distrib, ← mul_sum, sl] at this
  have k {r s c u v w : ℝ} (l : s ≤ c - 2 * ((X-x) * u + (Y-y) * v + (Z-z) * w)) : r + s ≤ r + c + 2 * h * (|u| + |v| + |w|) := by
    linarith [(amul H.1 u).1, (amul H.2.1 v).1, (amul H.2.2 w).1]
  exact k this
lemma cell_le (e b n) (H : Inb X Y Z x y z h) (c : cell e b n x y z h = 0) : rest e b + ∑ i ∈ range (cnt e b), tm e (nb e b i) X Y Z ≤ tB e := by
  induction n generalizing x y z h with
  --> c : cell e b 0 x y z h = 0
  | zero => rw [cell] at c; /-> c : (if 0 = 0 then 1 else if bnd e b x y z h ≤ tB e then 0 else ∑ i ∈ range 2, ∑ j ∈ range 2, ∑ k ∈ range 2, cell e b (0 - 1) (sub x h i) (sub y h j) (sub z h k) (h / 2)) = 0 -/ simp at c
  | succ n ih =>
    --> ih : ∀ {x y z h : ℝ}, Inb X Y Z x y z h → cell e b n x y z h = 0 → rest e b + ∑ i ∈ range (cnt e b), tm e (nb e b i) X Y Z ≤ tB e
    --> c : cell e b (n + 1) x y z h = 0
    rw [cell, if_neg n.succ_ne_zero] at c; split_ifs at c with l
    --> l : bnd e b x y z h ≤ tB e;  c : 0 = 0
    · exact (bnd_le e b H).trans l
    --> l : ¬bnd e b x y z h ≤ tB e
    --> c : ∑ i ∈ range 2, ∑ j ∈ range 2, ∑ k ∈ range 2, cell e b (n + 1 - 1) (sub x h i) (sub y h j) (sub z h k) (h / 2) = 0
    have s {X x : ℝ} (a : |X - x| ≤ h) : ∃ i ∈ range 2, |X - Numerics.sub x h i| ≤ h / 2 := by
      obtain ⟨_, _⟩ := abs_le.1 a
      --> left✝ : -h ≤ X - x;  right✝ : X - x ≤ h
      rcases le_total X x with p | p
      --> p : X ≤ x
      · exact ⟨0, by simp, by simp only [Numerics.sub, if_true, abs_le]; /-> ⊢ -(h / 2) ≤ X - (x - h / 2) ∧ X - (x - h / 2) ≤ h / 2 -/ constructor <;> linarith⟩
      --> p : x ≤ X
      · exact ⟨1, by simp, by simp only [Numerics.sub, one_ne_zero, if_false, abs_le]; /-> ⊢ -(h / 2) ≤ X - (x + h / 2) ∧ X - (x + h / 2) ≤ h / 2 -/ constructor <;> linarith⟩
    obtain ⟨i, hi, a⟩ := s H.1; obtain ⟨j, hj, b⟩ := s H.2.1; obtain ⟨k, hk, d⟩ := s H.2.2
    --> ih : ∀ {x y z h : ℝ}, Inb X Y Z x y z h → cell e b✝ n x y z h = 0 → rest e b✝ + ∑ i ∈ range (cnt e b✝), tm e (nb e b✝ i) X Y Z ≤ tB e
    --> l : ¬bnd e b✝ x y z h ≤ tB e
    --> c : ∑ i ∈ range 2, ∑ j ∈ range 2, ∑ k ∈ range 2, cell e b✝ (n + 1 - 1) (sub x h i) (sub y h j) (sub z h k) (h / 2) = 0
    --> i : ℕ;  hi : i ∈ range 2;  a : |X - sub x h i| ≤ h / 2;  j : ℕ;  hj : j ∈ range 2
    --> b : |Y - sub y h j| ≤ h / 2;  k : ℕ;  hk : k ∈ range 2;  d : |Z - sub z h k| ≤ h / 2
    --> ⊢ rest e b✝ + ∑ i ∈ range (cnt e b✝), tm e (nb e b✝ i) X Y Z ≤ tB e
    exact ih ⟨a, b, d⟩ (sum_eq_zero_iff.1 (sum_eq_zero_iff.1 (sum_eq_zero_iff.1 c i hi) j hj) k hk)
lemma all_le (F : Cell.Facts) {e} (he : e < 2) (X Y Z) : ∑ j ∈ range nt, tm e j X Y Z ≤ tB e := by
  obtain ⟨f1, f2, f3, -⟩ := F
  --> f1 : ∀ e < 2, ∀ b < 8000, ∀ i < cnt e b, nb e b i < nt ∧ ∀ j < i, nb e b i ≠ nb e b j
  --> f2 : ∀ b < 8000, ∀ e < 2, cell e b 24 (bx (b / 20 / 20)) (bx (b / 20 % 20)) (bx (b % 20)) (1 / 2) = 0
  --> f3 : ∀ e < 2, ∀ k < 3, ∑ j ∈ range nt, max (tc e j) 0 * rexp (-(gap 10 |tg j k| * ti j)) ≤ tB e
  by_contra N
  --> N : ¬∑ j ∈ range nt, tm e j X Y Z ≤ tB e  ⊢ False
  have s (k) (hk : k < 3) (U : ℝ) (hU : ∀ j, (U - tg j k)^2 ≤ (X - tg j 0)^2 + (Y - tg j 1)^2 + (Z - tg j 2)^2) : ∃ i < 20, |U - bx i| ≤ 1/2 := by
    rcases lt_or_ge |U| 10 with p | p
    --> p : |U| < 10
    · obtain ⟨_, _⟩ := abs_lt.1 p; have z : 0 ≤ U + 10 := by linarith
      --> left✝ : -10 < U;  right✝ : U < 10
      refine ⟨⌊U + 10⌋₊, (Nat.floor_lt z).2 (by push_cast; linarith), ?_⟩
      --> ⊢ |U - bx ⌊U + 10⌋₊| ≤ 1 / 2
      rw [bx, abs_le]; /-> ⊢ -(1 / 2) ≤ U - (↑⌊U + 10⌋₊ - 19 / 2) ∧ U - (↑⌊U + 10⌋₊ - 19 / 2) ≤ 1 / 2 -/ constructor <;> linarith [Nat.floor_le z, Nat.lt_floor_add_one (U + 10)]
    --> p : 10 ≤ |U|
    · refine (N (le_trans (sum_le_sum fun j _ => ?_) (f3 e he k hk))).elim
      --> j : ℕ;  x✝ : j ∈ range nt  ⊢ tm e j X Y Z ≤ max (tc e j) 0 * rexp (-(gap 10 |tg j k| * ti j))
      have := ti_pos j; unfold tm qd; gcongr ?_ * exp (-(?_ * _)); /-> this : 0 < ti j  ⊢ tc e j ≤ max (tc e j) 0 -/ exact le_max_left _ _
      --> this : 0 < ti j  ⊢ gap 10 |tg j k| ≤ (X - tg j 0) ^ 2 + (Y - tg j 1) ^ 2 + (Z - tg j 2) ^ 2
      refine le_trans ?_ (hU j); rw [gap, ← sq_abs (U - _)]; gcongr; refine max_le (abs_nonneg _) ?_
      --> ⊢ |10| - |tg j k| ≤ |U - tg j k|
      rw [Nat.abs_ofNat]; /-> ⊢ 10 - |tg j k| ≤ |U - tg j k| -/ linarith [abs_sub_abs_le_abs_sub U (tg j k)]
  obtain ⟨i, hi, a⟩ := s 0 (by simp) X fun j => by linarith [sq_nonneg (Y - tg j 1), sq_nonneg (Z - tg j 2)]
  --> i : ℕ;  hi : i < 20;  a : |X - bx i| ≤ 1 / 2
  obtain ⟨j, hj, c⟩ := s 1 (by simp) Y fun j => by linarith [sq_nonneg (X - tg j 0), sq_nonneg (Z - tg j 2)]
  --> j : ℕ;  hj : j < 20;  c : |Y - bx j| ≤ 1 / 2
  obtain ⟨k, hk, d⟩ := s 2 (by simp) Z fun j => by linarith [sq_nonneg (Y - tg j 1), sq_nonneg (X - tg j 0)]
  --> k : ℕ;  hk : k < 20;  d : |Z - bx k| ≤ 1 / 2
  obtain ⟨b, hb, rfl, rfl, rfl⟩ : ∃ b < 8000, i = b / 20 / 20 ∧ j = b / 20 % 20 ∧ k = b % 20 := ⟨400 * i + 20 * j + k, by omega⟩
  refine N (le_trans ?_ (cell_le e b _ ⟨a, c, d⟩ (f2 b hb e he)))
  --> ⊢ ∑ j ∈ range nt, tm e j X Y Z ≤ rest e b + ∑ i ∈ range (cnt e b), tm e (nb e b i) X Y Z
  have f := f1 e he b hb
  --> f : ∀ i < cnt e b, nb e b i < nt ∧ ∀ j < i, nb e b i ≠ nb e b j
  have := sum_le_sum_of_subset_of_nonneg (s := (range (cnt e b)).image (nb e b)) (t := range nt) (image_subset_iff.2 fun i h => mem_range.2 (f i (mem_range.1 h)).1) fun j _ _ => sub_nonneg.2 (fb_le e j ⟨a, c, d⟩)
  --> this : ∑ i ∈ image (nb e b) (range (cnt e b)), (fb e i (bx (b / 20 / 20)) (bx (b / 20 % 20)) (bx (b % 20)) (1 / 2) - tm e i X Y Z) ≤ ∑ i ∈ range nt, (fb e i (bx (b / 20 / 20)) (bx (b / 20 % 20)) (bx (b % 20)) (1 / 2) - tm e i X Y Z)
  rw [sum_image fun i hi j hj q => by
    --> hi : i ∈ ↑(range (cnt e b));  hj : j ∈ ↑(range (cnt e b));  q : nb e b i = nb e b j  ⊢ i = j
    rcases lt_trichotomy i j with l | l | l
    --> l : i < j
    exacts [((f j (mem_range.1 hj)).2 i l q.symm).elim, l, ((f i (mem_range.1 hi)).2 j l q).elim]] at this
  --> this : ∑ x ∈ range (cnt e b), (fb e (nb e b x) (bx (b / 20 / 20)) (bx (b / 20 % 20)) (bx (b % 20)) (1 / 2) - tm e (nb e b x) X Y Z) ≤ …
  simp only [sum_sub_distrib] at this; unfold rest; /-> this : ∑ x ∈ range (cnt e b), … - ∑ x ∈ range (cnt e b), tm e (nb e b x) X Y Z ≤ ∑ x ∈ range nt, fb e x (bx (b / 20 / 20)) (bx (b / 20 % 20)) (bx (b % 20)) (1 / 2) - ∑ x ∈ range nt, tm e x X Y Z  ⊢ ∑ j ∈ range nt, tm e j X Y Z ≤ ∑ j ∈ range nt, fb e j (bx (b / 20 / 20)) (bx (b / 20 % 20)) (bx (b % 20)) (1 / 2) - ∑ i ∈ range (cnt e b), fb e (nb e b i) (bx (b / 20 / 20)) (bx (b / 20 % 20)) (bx (b % 20)) (1 / 2) + … -/ linarith
lemma lattice (F : Cell.Facts) (p : Space) : cmb nvc gV vcc p ≤ cmb nl gL lv p + 0.1 ∧ cmb nl gL (fun j => lv j * gl j 3) p ≤ 0.55 := by
  have k (e) : ∑ j ∈ range nt, tm e j (p 0) (p 1) (p 2) = cmb nl gL (fun j => if e = 0 then -lv j else lv j * gl j 3) p + cmb nvc gV (fun j => if e = 0 then vcc j else 0) p := by
    rw [nt, sum_range_add]; unfold cmb; congr 1 <;> refine sum_congr rfl fun j h => ?_
    --> j : ℕ;  h : j ∈ range nl
    --> ⊢ tm e j (p.ofLp 0) (p.ofLp 1) (p.ofLp 2) = (fun j => if e = 0 then -lv j else lv j * gl j 3) j * (gL j).f p
    · simp only [tm, tc, qd, ti, tg, mem_range.1 h, if_true, Ga.eq, nsq, gL]; /-> ⊢ (if e = 0 then -lv j else lv j * gl j 3) * o0 (gl j 3) 0 * rexp (-(((p.ofLp 0 - gl j 0) ^ 2 + (p.ofLp 1 - gl j 1) ^ 2 + (p.ofLp 2 - gl j 2) ^ 2) * (1 / gl j 3))) = (if e = 0 then -lv j else lv j * gl j 3) * (o0 (gl j 3) 0 * rexp (-(1 / gl j 3) * ((p.ofLp 0 - gl j 0) ^ 2 + (p.ofLp 1 - gl j 1) ^ 2 + (p.ofLp 2 - gl j 2) ^ 2))) -/ ring_nf
    --> j : ℕ;  h : j ∈ range nvc
    --> ⊢ tm e (nl + j) (p.ofLp 0) (p.ofLp 1) (p.ofLp 2) = (fun j => if e = 0 then vcc j else 0) j * (gV j).f p
    · simp only [tm, tc, qd, ti, tg, Nat.not_lt.2 (Nat.le_add_right nl j), if_false, Nat.add_sub_cancel_left, Ga.eq, nsq, gV]; /-> ⊢ (if e = 0 then vcc j else 0) * o0 (vcg j 3) 0 * rexp (-(((p.ofLp 0 - vcg j 0) ^ 2 + (p.ofLp 1 - vcg j 1) ^ 2 + (p.ofLp 2 - vcg j 2) ^ 2) * (1 / vcg j 3))) = (if e = 0 then vcc j else 0) * (o0 (vcg j 3) 0 * rexp (-(1 / vcg j 3) * ((p.ofLp 0 - vcg j 0) ^ 2 + (p.ofLp 1 - vcg j 1) ^ 2 + (p.ofLp 2 - vcg j 2) ^ 2))) -/ ring_nf
  have a := all_le F (e := 0) (by simp) (p 0) (p 1) (p 2); have b := all_le F (e := 1) (by simp) (p 0) (p 1) (p 2)
  --> a : ∑ j ∈ range nt, tm 0 j (p.ofLp 0) (p.ofLp 1) (p.ofLp 2) ≤ tB 0
  --> b : ∑ j ∈ range nt, tm 1 j (p.ofLp 0) (p.ofLp 1) (p.ofLp 2) ≤ tB 1
  rw [k] at a b; simp [cmb, tB] at a b ⊢; /-> a : ∑ x ∈ range nvc, vcc x * (gV x).f p ≤ ∑ x ∈ range nl, lv x * (gL x).f p + 0.1;  b : ∑ x ∈ range nl, lv x * gl x 3 * (gL x).f p ≤ 0.55  ⊢ ∑ i ∈ range nvc, vcc i * (gV i).f p ≤ ∑ i ∈ range nl, lv i * (gL i).f p + 0.1 ∧ ∑ x ∈ range nl, lv x * gl x 3 * (gL x).f p ≤ 0.55 -/ exact ⟨by linarith, b⟩
lemma rad_sum (n) (i : ℕ → ℕ) (c : ℕ → ℝ) (g : ℕ → Ga) (h : ∀ j, pt (g j).c = pt (nX (i j % 5))) (p : Space) :
    cmb n g c p = ∑ a ∈ range 5, ∑ j ∈ range n, (if i j % 5 = a then c j else 0) * o0 ((g j).c 3) (‖p - pt (nX a)‖^2) := by
  rw [sum_comm]; refine sum_congr rfl fun j _ => ?_; /-> j : ℕ;  x✝ : j ∈ range n  ⊢ c j * (g j).f p = ∑ x ∈ range 5, (if i j % 5 = x then c j else 0) * o0 ((g j).c 3) (‖p - pt (nX x)‖ ^ 2) -/ simp [Nat.mod_lt, Ga.f, h]
lemma nZ_pos (a) : 0 < nZ a := by unfold nZ; /-> ⊢ 0 < if a = 0 then 5 else if a = 1 then 7 else if a = 2 then 8 else 1 -/ split_ifs <;> norm_num
lemma radial (F : Cell.Facts) : ∀ᵐ p : Space, cmb nvs gS vsc p ≤ VV p + 0.001 ∧ 7 * VV p - 6 * cmb nvs gS vsc p ≤ cmb nvc gV vcc p + ∑ a ∈ range 5, nZ a / 10000 * (1 / ‖p - pt (nX a)‖^2) + 0.01 := by
  simp only [Cell.Facts, and_true] at F
  obtain ⟨-, -, -, f, g⟩ := F
  --> f : ∀ a < 5, ∀ i < 4000, -2e-4 ≤ ra1 a (mesh i) (mesh (i + 1)) 0 + ∑ k ∈ range 7, min 0 (ra1 a (mesh i) (mesh (i + 1)) (k + 1))
  --> g : ∀ a < 5, ∀ i < 4000, -2e-3 ≤ ra2 a (mesh i) (mesh (i + 1)) 0 + ∑ k ∈ range 7, min 0 (ra2 a (mesh i) (mesh (i + 1)) (k + 1))
  filter_upwards [ae_all_iff.2 fun a => volume.ae_ne (pt (nX a))] with p hp
  --> p : Space;  hp : ∀ (i : ℕ), p ≠ pt (nX i)
  have r (a) := norm_pos_iff.2 (sub_ne_zero.2 (hp a))
  --> r : ∀ (a : ℕ), 0 < ‖p - pt (nX a)‖
  have so (c a) := Minorant.sum (r₀ := mesh 0) (n := 7) (J := 2) fun j _ => minorant_soft (c * qq a j) (1/√(w0 + wv j))
  --> so : ∀ (c : ℝ) (a : ℕ), Minorant (mesh 0) 7 (fun x => ∑ j ∈ range 2, c * qq a j * softCoulomb (1 / √(w0 + wv j)) x) fun r R k => ∑ j ∈ range 2, qm_below_soft (c * qq a j) (1 / √(w0 + wv j)) 7 r R k
  have vs (c a) := Minorant.sum (J := nvs) fun j _ => min_cl (c * if vsi j % 5 = a then vsc j else 0) (gS j).pos
  --> vs : ∀ (c : ℝ) (a : ℕ), Minorant (mesh 0) 7 (fun x => ∑ j ∈ range nvs, (c * if vsi j % 5 = a then vsc j else 0) * o0 ((gS j).c 3) (x ^ 2)) fun r R k => ∑ j ∈ range nvs, bcl (c * if vsi j % 5 = a then vsc j else 0) ((gS j).c 3) r R k
  have vc (c a) := Minorant.sum (J := nvc) fun j _ => min_cl (c * if vci j % 5 = a then vcc j else 0) (gV j).pos
  --> vc : ∀ (c : ℝ) (a : ℕ), Minorant (mesh 0) 7 (fun x => ∑ j ∈ range nvc, (c * if vci j % 5 = a then vcc j else 0) * o0 ((gV j).c 3) (x ^ 2)) fun r R k => ∑ j ∈ range nvc, bcl (c * if vci j % 5 = a then vcc j else 0) ((gV j).c 3) r R k
  have A := sum_le_sum fun a ha => min_le' (((minorant_poles 0 (nZ a) (.inr ⟨rfl, (nZ_pos a).le⟩)).add (so (-1) a)).add (vs (-1) a)) (f a (mem_range.1 ha)) (r a)
  --> A : ∑ i ∈ range 5, -2e-4 ≤ ∑ i ∈ range 5, (0 / ‖p - pt (nX i)‖ ^ 2 + nZ i / ‖p - pt (nX i)‖ + ∑ j ∈ range 2, -1 * qq i j * softCoulomb (1 / √(w0 + wv j)) ‖p - pt (nX i)‖ + ∑ j ∈ range nvs, (-1 * if vsi j % 5 = i then vsc j else 0) * o0 ((gS j).c 3) (‖p - pt (nX i)‖ ^ 2))
  have B := sum_le_sum fun a ha => min_le' ((((minorant_poles (nZ a / 10000) (-7 * nZ a) (.inl (by linarith [nZ_pos a]))).add (so 7 a)).add (vs 6 a)).add (vc 1 a)) (g a (mem_range.1 ha)) (r a)
  --> B : ∑ i ∈ range 5, -2e-3 ≤ ∑ i ∈ range 5, (nZ i / 10000 / ‖p - pt (nX i)‖ ^ 2 + -7 * nZ i / ‖p - pt (nX i)‖ + ∑ j ∈ range 2, 7 * qq i j * softCoulomb (1 / √(w0 + wv j)) ‖p - pt (nX i)‖ + ∑ j ∈ range nvs, (6 * if vsi j % 5 = i then vsc j else 0) * o0 ((gS j).c 3) (‖p - pt (nX i)‖ ^ 2) + ∑ j ∈ range nvc, (1 * if vci j % 5 = i then vcc j else 0) * o0 ((gV j).c 3) (‖p - pt (nX i)‖ ^ 2))
  rw [rad_sum nvs vsi vsc gS fun _ => rfl, rad_sum nvc vci vcc gV fun _ => rfl]
  --> ⊢ ∑ a ∈ range 5, ∑ j ∈ range nvs, (if vsi j % 5 = a then vsc j else 0) * o0 ((gS j).c 3) (‖p - pt (nX a)‖ ^ 2) ≤ VV p + 1e-3 ∧ 7 * VV p - 6 * ∑ a ∈ range 5, ∑ j ∈ range nvs, (if vsi j % 5 = a then vsc j else 0) * o0 ((gS j).c 3) (‖p - pt (nX a)‖ ^ 2) ≤ ∑ a ∈ range 5, ∑ j ∈ range nvc, (if vci j % 5 = a then vcc j else 0) * o0 ((gV j).c 3) (‖p - pt (nX a)‖ ^ 2) + … + 1e-2
  simp only [VV, VA, mul_one_div, mul_assoc, mul_div_assoc, ← mul_sum, sum_add_distrib, sum_sub_distrib, zero_div, sum_const, card_range, nsmul_eq_mul] at A B ⊢
  --> A : ↑5 * -2e-4 ≤ ↑5 * 0 + ∑ x ∈ range 5, nZ x / ‖p - pt (nX x)‖ + -1 * ∑ i ∈ range 5, ∑ i_1 ∈ range 2, qq i i_1 * softCoulomb (1 / √(w0 + wv i_1)) ‖p - pt (nX i)‖ + -1 * ∑ i ∈ range 5, ∑ i_1 ∈ range nvs, (if vsi i_1 % 5 = i then vsc i_1 else 0) * o0 ((gS i_1).c 3) (‖p - pt (nX i)‖ ^ 2)
  --> ⊢ … ≤ ∑ x ∈ range 5, nZ x / ‖p - pt (nX x)‖ - ∑ x ∈ range 5, ∑ k ∈ range 2, qq x k * softCoulomb (1 / √(w0 + wv k)) ‖p - pt (nX x)‖ + 1e-3 ∧ 7 * (∑ x ∈ range 5, nZ x / ‖p - pt (nX x)‖ - ∑ x ∈ range 5, ∑ k ∈ range 2, qq x k * softCoulomb (1 / √(w0 + wv k)) ‖p - pt (nX x)‖) - … ≤ … + ∑ x ∈ range 5, nZ x / 10000 / ‖p - pt (nX x)‖ ^ 2 + 1e-2
  push_cast at A B; /-> A : 5 * -2e-4 ≤ 5 * 0 + … + … + … -/ constructor <;> linarith
end
end

-- Module One
def One.Facts : Prop :=
  (∀ «j» : ℕ, «j» < (Numerics.«nl») → ((0 : ℝ) ≤ (Numerics.«lv» «j»))) ∧
  (Numerics.psd (Numerics.«nl») fun «i» «j» : ℕ => (((Numerics.«R1» «i» «j») - ((if («j» ≤ «i») then (Numerics.«tl» «i» «j» (Numerics.«S1» «i» «j»)) else (0 : ℝ)) / (0.28 : ℝ))) - (if («i» = «j») then … (the rest restates the numerics in Lean)
section
noncomputable section
open QM Finset Real Numerics
set_option maxHeartbeats 400000
lemma poinc (g : Ga) {u} (h : Trial u) : ∫ x, g.f x * u x ^ 2 ≤ (∫ x, g.f x * u x)^2 + g.c 3 / 2 * ∫ x, g.f x * gradSq u x := by
  have p := g.pos
  --> p : 0 < g.c 3
  have a := gaussian_poincare (one_div_pos.2 p) (pt g.c) 1 h
  --> a : (2 * (1 / g.c 3) * ↑1 * ∫ (x : Space), rexp (-(1 / g.c 3) * ‖x - pt g.c‖ ^ 2) * u x ^ 2) - ∑ m ∈ shellsBelow 1, 2 * (1 / g.c 3) * (↑1 - ↑(m 0) - ↑(m 1) - ↑(m 2)) * (∫ (x : Space), oscillatorState (fun x => 1 / g.c 3) (pt g.c) m x * rexp (-(1 / g.c 3 / 2) * ‖x - pt g.c‖ ^ 2) * u x) ^ 2 ≤ ∫ (x : Space), rexp (-(1 / g.c 3) * ‖x - pt g.c‖ ^ 2) * gradSq u x
  have e (x) : oscillatorState (fun _ => 1 / g.c 3) (pt g.c) ![0,0,0] x * exp (-(1 / g.c 3 / 2) * ‖x - pt g.c‖^2) = √(√(1 / g.c 3 / π))^3 * exp (-(1 / g.c 3) * ‖x - pt g.c‖^2) := by
    have z : (![0,0,0] : Fin 3 → ℕ) = 0 := by decide
    simp only [z, oscillatorState, oscillatorMode, Pi.zero_apply, Polynomial.hermite_zero, map_one, Nat.factorial_zero, Nat.cast_one, div_one, mul_one, prod_mul_distrib, prod_const, card_univ, Fintype.card_fin, ← exp_sum, mul_assoc, ← exp_add]
    --> ⊢ √√(1 / g.c 3 / π) ^ 3 * rexp (∑ x_1, -(1 / g.c 3 / 2) * (x.ofLp x_1 - (pt g.c).ofLp x_1) ^ 2 + -(1 / g.c 3 / 2) * ‖x - pt g.c‖ ^ 2) = …
    congr 2; rw [nsq]; simp [Fin.sum_univ_three, pt]; /-> ⊢ -((g.c 3)⁻¹ / 2 * (x.ofLp 2 - g.c 2) ^ 2) + (-((g.c 3)⁻¹ / 2 * (x.ofLp 1 - g.c 1) ^ 2) + -((g.c 3)⁻¹ / 2 * (x.ofLp 0 - g.c 0) ^ 2)) + -((g.c 3)⁻¹ / 2 * ((x.ofLp 0 - g.c 0) ^ 2 + (x.ofLp 1 - g.c 1) ^ 2 + (x.ofLp 2 - g.c 2) ^ 2)) = -((g.c 3)⁻¹ * ((x.ofLp 0 - g.c 0) ^ 2 + (x.ofLp 1 - g.c 1) ^ 2 + (x.ofLp 2 - g.c 2) ^ 2)) -/ ring
  --> e : ∀ (x : Space), oscillatorState (fun x => 1 / g.c 3) (pt g.c) ![0, 0, 0] x * rexp (-(1 / g.c 3 / 2) * ‖x - pt g.c‖ ^ 2) = √√(1 / g.c 3 / π) ^ 3 * rexp (-(1 / g.c 3) * ‖x - pt g.c‖ ^ 2)
  have n : (√(√(1 / g.c 3 / π))^3)^2 = o0 (g.c 3) 0 := by rw [cube_sq (sqrt_nonneg _)]; /-> ⊢ √(1 / g.c 3 / π) ^ 3 = o0 (g.c 3) 0 -/ sqeq
  simp only [sum_shellsBelow, sum_range_one, Nat.sub_zero, e] at a
  --> a : … - 2 * (1 / g.c 3) * (↑1 - ↑(![0, 0, 0] 0) - ↑(![0, 0, 0] 1) - ↑(![0, 0, 0] 2)) * (∫ (x : Space), √√(1 / g.c 3 / π) ^ 3 * … * u x) ^ 2 ≤ ∫ (x : Space), rexp (-(1 / g.c 3) * ‖x - pt g.c‖ ^ 2) * gradSq u x
  simp only [g.eq, mul_assoc, integral_const_mul, mul_pow, n] at a ⊢
  --> a : 2 * (1 / g.c 3 * (↑1 * …)) - 2 * (1 / g.c 3 * (… * (o0 (g.c 3) 0 * (∫ (a : Space), rexp (-(1 / g.c 3) * ‖a - pt g.c‖ ^ 2) * u a) ^ 2))) ≤ …
  --> ⊢ o0 (g.c 3) 0 * ∫ (a : Space), rexp (-(1 / g.c 3) * ‖a - pt g.c‖ ^ 2) * u a ^ 2 ≤ o0 (g.c 3) 0 ^ 2 * (∫ (a : Space), rexp (-(1 / g.c 3) * ‖a - pt g.c‖ ^ 2) * u a) ^ 2 + g.c 3 / 2 * (o0 (g.c 3) 0 * ∫ (a : Space), rexp (-(1 / g.c 3) * ‖a - pt g.c‖ ^ 2) * gradSq u a)
  generalize (∫ x, exp _ * u x ^ 2) = A at a ⊢; generalize (∫ x, exp _ * u x) = B at a ⊢; generalize (∫ x, exp _ * gradSq u x) = C at a ⊢
  --> A B C : ℝ;  a : 2 * (1 / g.c 3 * (↑1 * A)) - 2 * (1 / g.c 3 * (… * (o0 (g.c 3) 0 * B ^ 2))) ≤ C
  --> ⊢ o0 (g.c 3) 0 * A ≤ o0 (g.c 3) 0 ^ 2 * B ^ 2 + g.c 3 / 2 * (o0 (g.c 3) 0 * C)
  simp at a; field_simp at a; /-> a : 2 * A ≤ g.c 3 * C + 2 * o0 (g.c 3) 0 * B ^ 2 -/ nlinarith [mul_le_mul_of_nonneg_left a (o0_pos p 0).le]
lemma hardy' {u} (h : Trial u) (R : Space) : ∫ x, 1 / ‖x - R‖^2 * u x ^ 2 ≤ 8 * TK u u := by
  have w : Weight fun x : Space => -1/8 * (1 / ‖x - R‖^2) := by fun_prop
  have := h.le_form₁ (s := range 0) (u := 0) (c := 0) (e := 0) w (by simp) fun g hg => by
    --> g : Space → ℝ;  hg : Test g
    --> ⊢ (0 * ∫ (x : Space), g x ^ 2) - ∑ a ∈ range 0, 0 a * (∫ (x : Space), 0 a x * g x) ^ 2 ≤ form₁ (fun x => -1 / 8 * (1 / ‖x - R‖ ^ 2)) g g
    simp only [form₁_self w hg.trial, mul_assoc, integral_const_mul, sum_range_zero]; /-> ⊢ (0 * ∫ (x : Space), g x ^ 2) - 0 ≤ (∫ (x : Space), gradSq g x) / 2 + -1 / 8 * ∫ (a : Space), 1 / ‖a - R‖ ^ 2 * g a ^ 2 -/ linarith [hardy hg R]
  --> this : (0 * ∫ (x : Space), u x ^ 2) - ∑ a ∈ range 0, 0 a * (∫ (x : Space), 0 a x * u x) ^ 2 ≤ form₁ (fun x => -1 / 8 * (1 / ‖x - R‖ ^ 2)) u u
  simp only [form₁_self w h, mul_assoc, integral_const_mul, sum_range_zero] at this; rw [TK_self h]; /-> this : (0 * ∫ (x : Space), u x ^ 2) - 0 ≤ (∫ (x : Space), gradSq u x) / 2 + -1 / 8 * ∫ (a : Space), 1 / ‖a - R‖ ^ 2 * u a ^ 2  ⊢ ∫ (x : Space), 1 / ‖x - R‖ ^ 2 * u x ^ 2 ≤ 8 * ((∫ (x : Space), gradSq u x) / 2) -/ linarith
lemma lat_low (M : Mul.Facts) (F : One.Facts) {u} (h : Trial u) : ∑ j ∈ range nl, lv j * (∫ x, (gL j).f x * u x)^2 ≤ 0.28 * NN u + ∑ k ∈ range nf, (∫ x, cmb nl gL (FF k) x * u x)^2 := by
  let Y : ℕ → ℕ → ℝ := fun i j => 1 / 0.28 * ((if i = j then lv i else 0) - ∑ k ∈ range nf, FF k i * FF k j)
  have qY (b) : quad nl Y b = 1 / 0.28 * (∑ j ∈ range nl, lv j * b j ^ 2 - ∑ k ∈ range nf, (∑ j ∈ range nl, FF k j * b j)^2) := by
    simp only [Y]; rw [quad_mul, quad_sub, quad_diagonal, quad_sum]; /-> ⊢ 1 / 0.28 * (∑ i ∈ range nl, lv i * b i ^ 2 - ∑ a ∈ range nf, quad nl (fun i j => FF a i * FF a j) b) = … -/ simp only [quad_outer, sq]
  obtain ⟨x, hx⟩ := ryr (n := nl) (R := R1) (Y := Y) (ε := 0.0000000000001) (by norm_num) (fun x => by
    --> x : ℕ → ℝ  ⊢ quad nl Y (lin nl R1 x) + ∑ i ∈ range nl, 1e-13 * x i ^ 2 ≤ quad nl R1 x
    have := quad_nonneg F.2.1 x
    --> this : 0 ≤ quad nl (fun i j => R1 i j - (if j ≤ i then tl i j (S1 i j) else 0) / 0.28 - if i = j then 1e-13 else 0) x
    simp only [tl, ← one_div_mul_eq_div (0.28:ℝ) (ite _ _ _)] at this
    --> this : 0 ≤ quad nl (fun i j => (R1 i j - 1 / 0.28 * if j ≤ i then if i = j then S1 i j else 2 * S1 i j else 0) - if i = j then 1e-13 else 0) x
    rw [quad_sub, quad_sub, quad_mul, quad_diagonal, quad_tri (A := S1) fun i j => by unfold S1 RV; congr 1 <;> sring] at this
    --> this : 0 ≤ quad nl R1 x - 1 / 0.28 * quad nl S1 x - ∑ i ∈ range nl, 1e-13 * x i ^ 2
    have e : quad nl S1 x = ∑ j ∈ range nl, lv j * lin nl R1 x j ^ 2 - ∑ k ∈ range nf, (∑ j ∈ range nl, FF k j * lin nl R1 x j)^2 := by
      unfold S1; rw [quad_sub, quad_gram, quad_gram]; congr 1 <;> refine sum_congr rfl fun j _ => ?_
      --> j : ℕ;  x✝ : j ∈ range nl  ⊢ lin nl RV x j * lin nl R1 x j = lv j * lin nl R1 x j ^ 2
      · simp only [lin, RV, ← mul_assoc, ← sum_mul]; /-> ⊢ (∑ i ∈ range nl, x i * R1 i j) * lv j * ∑ a ∈ range nl, x a * R1 a j = lv j * (∑ a ∈ range nl, x a * R1 a j) ^ 2 -/ ring
      --> j : ℕ;  x✝ : j ∈ range nf
      --> ⊢ lin nl RF x j * lin nl RF x j = (∑ j_1 ∈ range nl, FF j j_1 * lin nl R1 x j_1) ^ 2
      · simp only [mul_comm (FF _ _), lin_dot, sq]; /-> ⊢ lin nl RF x j * lin nl RF x j = (∑ a ∈ range nl, x a * ∑ i ∈ range nl, R1 a i * FF j i) * ∑ a ∈ range nl, x a * ∑ i ∈ range nl, R1 a i * FF j i -/ rfl
    rw [qY, ← e]; linarith) fun j => ∫ x, (gL j).f x * u x
  --> x : ℕ → ℝ
  --> hx : (quad nl Y fun j => ∫ (x : Space), (gL j).f x * u x) ≤ (2 * ∑ i ∈ range nl, x i * ∫ (x : Space), (gL i).f x * u x) - quad nl R1 x
  have d := dual_trial M (e := 0) (by simp) (range nl) (fun _ => 0) (by simp) gL x h 1
  --> d : 2 * 1 * ∑ i ∈ range nl, x i * ∫ (x : Space), Ga.at 0 (gL i) x * u x ≤ NN u + 1 ^ 2 * ∑ i ∈ range nl, x i * ∑ j ∈ range nl, x j * gm 0 (0 + 0) ((gL i).c 3 + (gL j).c 3) (d2 (gL i).c (gL j).c)
  have e : ∑ i ∈ range nl, x i * ∑ j ∈ range nl, x j * gm 0 (0 + 0) ((gL i).c 3 + (gL j).c 3) (d2 (gL i).c (gL j).c) ≤ quad nl R1 x := by
    have r (i j) : R1h (max i j) (min i j) = gm 0 0 (gl i 3 + gl j 3) (d2 (gl i) (gl j)) := by
      rw [R1h, if_pos min_le_max]; /-> ⊢ gm 0 0 (gl (max i j) 3 + gl (min i j) 3) ((gl (max i j) 0 - gl (min i j) 0) ^ 2 + (gl (max i j) 1 - gl (min i j) 1) ^ 2 + (gl (max i j) 2 - gl (min i j) 2) ^ 2) = … -/ exact symm_mm (A := fun i j => gm 0 0 (gl i 3 + gl j 3) (d2 (gl i) (gl j))) (fun i j => by rw [add_comm, d2_comm]) i j
    unfold R1; rw [quad_add, quad_diagonal]; refine le_add_of_le_of_nonneg (le_of_eq ?_) (by unfold R1e; /-> ⊢ 0 ≤ ∑ i ∈ range nl, |1e-6 / (lv i + 1e-24)| * x i ^ 2 -/ positivity)
    --> ⊢ … = quad nl (fun i j => R1h (max i j) (min i j)) x
    simp only [quad, r, mul_sum, gL, add_zero]; /-> ⊢ ∑ x_1 ∈ range nl, ∑ i ∈ range nl, x x_1 * (x i * gm 0 0 (gl x_1 3 + gl i 3) (d2 (gl x_1) (gl i))) = ∑ x_1 ∈ range nl, ∑ x_2 ∈ range nl, x x_1 * gm 0 0 (gl x_1 3 + gl x_2 3) (d2 (gl x_1) (gl x_2)) * x x_2 -/ sring
  simp only [qY, Ga.at0, cmb_int _ _ _ h.rapid] at hx d ⊢; /-> d : 2 * 1 * ∑ i ∈ range nl, x i * ∫ (x : Space), (gL i).f x * u x ≤ …;  hx : 1 / 0.28 * (∑ j ∈ range nl, lv j * (∫ (x : Space), (gL j).f x * u x) ^ 2 - ∑ k ∈ range nf, (∑ j ∈ range nl, FF k j * ∫ (x : Space), (gL j).f x * u x) ^ 2) ≤ …  ⊢ … ≤ 0.28 * NN u + ∑ x ∈ range nf, (∑ i ∈ range nl, FF x i * ∫ (x : Space), (gL i).f x * u x) ^ 2 -/ linarith
lemma stage1 (M : Mul.Facts) (C : Cell.Facts) (F : One.Facts) {u} (h : Trial u) :
    0.152 * NN u + ∫ x, (7 * VV x - 6 * cmb nvs gS vsc x - 0.136) * u x ^ 2 ≤ TK u u + ∑ k ∈ range nf, (∫ x, cmb nl gL (FF k) x * u x)^2 := by
  have a : ∫ x, (7 * VV x - 6 * cmb nvs gS vsc x - 0.136) * u x ^ 2 ≤ ∫ x, (cmb nl gL lv x + ∑ a ∈ range 5, nZ a / 10000 * (1 / ‖x - pt (nX a)‖^2) + -0.026) * u x ^ 2 :=
    integral_mono_ae (by fun_prop) (by fun_prop) ((radial C).mono fun x hx => mul_le_mul_of_nonneg_right (by linarith [hx.2, (lattice C x).1]) (sq_nonneg _))
  generalize (∫ x, (7 * VV x - 6 * cmb nvs gS vsc x - 0.136) * u x ^ 2) = A at a ⊢
  --> A : ℝ
  --> a : A ≤ ∫ (x : Space), (cmb nl gL lv x + ∑ a ∈ range 5, nZ a / 10000 * (1 / ‖x - pt (nX a)‖ ^ 2) + -26e-3) * u x ^ 2
  --> ⊢ 0.152 * NN u + A ≤ TK u u + ∑ k ∈ range nf, (∫ (x : Space), cmb nl gL (FF k) x * u x) ^ 2
  simp only [add_mul, cmb, sum_mul, mul_assoc] at a; isplit at a
  --> a : A ≤ ((∑ x ∈ range nl, lv x * ∫ (a : Space), (gL x).f a * u a ^ 2) + ∑ x ∈ range 5, nZ x / 10000 * ∫ (a : Space), 1 / ‖a - pt (nX x)‖ ^ 2 * u a ^ 2) + -26e-3 * ∫ (a : Space), u a ^ 2
  have b := sum_le_sum (s := range 5) fun a _ => mul_le_mul_of_nonneg_left (hardy' h (pt (nX a))) (by linarith [nZ_pos a] : 0 ≤ nZ a / 10000)
  --> b : ∑ i ∈ range 5, nZ i / 10000 * ∫ (x : Space), 1 / ‖x - pt (nX i)‖ ^ 2 * u x ^ 2 ≤ ∑ i ∈ range 5, nZ i / 10000 * (8 * TK u u)
  rw [← sum_mul, show ∑ a ∈ range 5, nZ a / 10000 = 0.0022 by norm_num [sum_range_succ, nZ]] at b
  --> b : ∑ i ∈ range 5, nZ i / 10000 * ∫ (x : Space), 1 / ‖x - pt (nX i)‖ ^ 2 * u x ^ 2 ≤ 22e-4 * (8 * TK u u)
  have c := sum_le_sum fun j hj => mul_le_mul_of_nonneg_left (poinc (gL j) h) (F.1 j (mem_range.1 hj))
  --> c : ∑ i ∈ range nl, lv i * ∫ (x : Space), (gL i).f x * u x ^ 2 ≤ ∑ i ∈ range nl, lv i * ((∫ (x : Space), (gL i).f x * u x) ^ 2 + (gL i).c 3 / 2 * ∫ (x : Space), (gL i).f x * gradSq u x)
  have g (x) : 0 ≤ gradSq u x := by unfold gradSq; /-> ⊢ 0 ≤ ∑ k, pd (unit k) u x ^ 2 -/ positivity
  have d : ∫ x, cmb nl gL (fun j => lv j * (gL j).c 3) x * gradSq u x ≤ ∫ x, 0.55 * gradSq u x := integral_mono (by fun_prop) (by fun_prop) fun x => mul_le_mul_of_nonneg_right (lattice C x).2 (g x)
  rw [cmb_int _ _ _ (by fun_prop), integral_const_mul] at d
  --> d : ∑ i ∈ range nl, lv i * (gL i).c 3 * ∫ (x : Space), (gL i).f x * gradSq u x ≤ 0.55 * ∫ (a : Space), gradSq u a
  simp only [mul_add, sum_add_distrib, div_mul_eq_mul_div, ← mul_div_assoc, ← sum_div, ← mul_assoc] at c
  --> c : … ≤ ∑ x ∈ range nl, lv x * (∫ (x_1 : Space), (gL x).f x_1 * u x_1) ^ 2 + (∑ i ∈ range nl, lv i * (gL i).c 3 * …) / 2
  have e := lat_low M F h; have t := TK_self h
  --> e : ∑ j ∈ range nl, lv j * (∫ (x : Space), (gL j).f x * u x) ^ 2 ≤ 0.28 * NN u + ∑ k ∈ range nf, (∫ (x : Space), cmb nl gL (FF k) x * u x) ^ 2
  --> t : TK u u = (∫ (x : Space), gradSq u x) / 2
  have p : 0 ≤ ∫ x, u x ^ 2 := by positivity
  have q : 0 ≤ ∫ x, gradSq u x := integral_nonneg g
  unfold NN at e ⊢; /-> e : … ≤ 0.28 * (TK u u + 6e-2 * ∫ (x : Space), u x ^ 2) + …  ⊢ 0.152 * (TK u u + 6e-2 * ∫ (x : Space), u x ^ 2) + A ≤ … -/ linarith
def gW (i : ℕ) : Ga := ⟨gw i, by simp [gw, exp_pos]⟩
def gP (j : ℕ) : Ga := if j < nl then gL j else gC (j - nl)
lemma gP_c (j) : (gP j).c = gp j := by unfold gP gp; /-> ⊢ (if j < nl then gL j else gC (j - nl)).c = fun k => if j < nl then gl j k else gc (j - nl) k -/ split_ifs <;> rfl
def gA (i a : ℕ) : Ga := if i < npl then gP i else if a < 2 then gW (i - npl) else (gW (i - npl)).mix (gS (a - 2))
lemma gA_c (i a) : (gA i a).c = ag i a := by unfold gA ag; split_ifs; /-> h✝ : i < npl  ⊢ (gP i).c = fun k => gp i k -/ exacts [gP_c _, rfl, rfl]
lemma FA_lo {k} (h : k < 70) : cmb npl gP (FA k) = chi k := by
  ext x; simp only [chi, cmb, npl, sum_range_add]; rw [sum_eq_zero fun j hj => by simp [FA, h, mem_range.1 hj]]; /-> x : Space  ⊢ 0 + ∑ x_1 ∈ range nc, FA k (nl + x_1) * (gP (nl + x_1)).f x = ∑ i ∈ range nc, Cc k i * (gC i).f x -/ simp [FA, h, gP]
lemma FA_hi (k) : cmb npl gP (FA (70 + k)) = cmb nl gL (FF k) := by
  ext x; simp only [cmb, npl, sum_range_add]; rw [sum_eq_zero (s := range nc) fun j hj => by simp [FA], add_zero]
  --> x : Space  ⊢ ∑ i ∈ range nl, FA (70 + k) i * (gP i).f x = ∑ i ∈ range nl, FF k i * (gL i).f x
  exact sum_congr rfl fun j hj => by simp [FA, gP, mem_range.1 hj]
def itm (u : Space → ℝ) (i : ℕ) := ∑ a ∈ range (na i), ac i a * ∫ x, (gA i a).at (an i a) x * u x
lemma itm_dual (M : Mul.Facts) {u} (h : Trial u) (c : ℕ → ℝ) (t : ℝ) : 2 * t * ∑ i ∈ range ni, c i * itm u i ≤ NN u + t^2 * quad ni G2 c := by
  have d := dual_trial M (e := 1) (by simp) ((range ni).sigma fun i => range (na i)) (fun p => an p.1 p.2) (fun p => by unfold an; split_ifs <;> simp) (fun p => gA p.1 p.2) (fun p => c p.1 * ac p.1 p.2) h t
  let G (i j) := ∑ a ∈ range (na i), ac i a * ∑ b ∈ range (na j), ac j b * gm 1 (an i a + an j b) (ag i a 3 + ag j b 3) (d2 (ag i a) (ag j b))
  have r (i j) : G2 i j = G i j := by
    rw [G2, G2h, if_pos min_le_max]; refine symm_mm (A := G) (fun i j => ?_) i j
    --> ⊢ G i j = G j i
    simp only [G, mul_sum]; rw [sum_comm]; refine sum_congr rfl fun _ _ => sum_congr rfl fun _ _ => ?_
    --> x✝² : x✝³ ∈ range (na j);  x✝ : x✝¹ ∈ range (na i)
    --> ⊢ ac i x✝¹ * (ac j x✝³ * gm 1 (an i x✝¹ + an j x✝³) (ag i x✝¹ 3 + ag j x✝³ 3) (d2 (ag i x✝¹) (ag j x✝³))) = ac j x✝³ * (ac i x✝¹ * gm 1 (an j x✝³ + an i x✝¹) (ag j x✝³ 3 + ag i x✝¹ 3) (d2 (ag j x✝³) (ag i x✝¹)))
    rw [d2_comm, add_comm (an _ _), add_comm (ag _ _ _)]; /-> ⊢ ac i x✝¹ * (ac j x✝³ * …) = ac j x✝³ * (ac i x✝¹ * gm 1 (an j x✝³ + an i x✝¹) (ag j x✝³ 3 + ag i x✝¹ 3) (d2 (ag j x✝³) (ag i x✝¹))) -/ ring
  simp only [sum_sigma, gA_c] at d
  --> d : 2 * t * ∑ x ∈ range ni, ∑ x_1 ∈ range (na x), c x * ac x x_1 * ∫ (x_2 : Space), Ga.at (an x x_1) (gA x x_1) x_2 * u x_2 ≤ NN u + t ^ 2 * ∑ x ∈ range ni, ∑ x_1 ∈ range (na x), c x * ac x x_1 * ∑ x_2 ∈ range ni, ∑ x_3 ∈ range (na x_2), c x_2 * ac x_2 x_3 * gm 1 (an x x_1 + an x_2 x_3) (ag x x_1 3 + ag x_2 x_3 3) (d2 (ag x x_1) (ag x_2 x_3))
  refine le_trans (le_of_eq ?_) (d.trans (le_of_eq ?_))
  --> ⊢ … = 2 * t * ∑ x ∈ range ni, ∑ x_1 ∈ range (na x), c x * ac x x_1 * ∫ (x_2 : Space), Ga.at (an x x_1) (gA x x_1) x_2 * u x_2
  · simp only [itm, mul_sum]; /-> ⊢ ∑ x ∈ range ni, ∑ i ∈ range (na x), 2 * t * (c x * (ac x i * ∫ (x_1 : Space), Ga.at (an x i) (gA x i) x_1 * u x_1)) = ∑ x ∈ range ni, ∑ i ∈ range (na x), 2 * t * (c x * ac x i * ∫ (x_1 : Space), Ga.at (an x i) (gA x i) x_1 * u x_1) -/ sring
  --> ⊢ NN u + t ^ 2 * ∑ x ∈ range ni, ∑ x_1 ∈ range (na x), c x * ac x x_1 * ∑ x_2 ∈ range ni, ∑ x_3 ∈ range (na x_2), c x_2 * ac x_2 x_3 * gm 1 (an x x_1 + an x_2 x_3) (ag x x_1 3 + ag x_2 x_3 3) (d2 (ag x x_1) (ag x_2 x_3)) = NN u + t ^ 2 * quad ni G2 c
  · congr 2; simp only [quad, r, G, mul_sum, sum_mul]; refine sum_congr rfl fun i _ => ?_; rw [sum_comm]; /-> i : ℕ;  x✝ : i ∈ range ni  ⊢ ∑ y ∈ range ni, ∑ x ∈ range (na i), ∑ i_1 ∈ range (na y), c i * ac i x * (c y * ac y i_1 * gm 1 (an i x + an y i_1) (ag i x 3 + ag y i_1 3) (d2 (ag i x) (ag y i_1))) = ∑ x ∈ range ni, ∑ x_1 ∈ range (na i), ∑ i_1 ∈ range (na x), c i * (ac i x_1 * (ac x i_1 * gm 1 (an i x_1 + an x i_1) (ag i x_1 3 + ag x i_1 3) (d2 (ag i x_1) (ag x i_1)))) * c x -/ sring
def Us (x : Space) := 0.143 - cmb nvs gS vsc x
@[fun_prop] lemma Us_w : Weight Us := by unfold Us; /-> ⊢ Weight fun x => 0.143 - cmb nvs gS vsc x -/ fun_prop
def Uw (x : Space) := (cmb nvs gS vsc x - 7 * VV x + 0.851) / 6
@[fun_prop] lemma Uw_w : Weight Uw := by unfold Uw; /-> ⊢ Weight fun x => (cmb nvs gS vsc x - 7 * VV x + 0.851) / 6 -/ fun_prop
lemma itm_res {u} (h : Trial u) (i) : itm u (npl + i) = form₁ Us (gW i).f u := by
  have e (x) : Us x * ((gW i).f x * u x) = 0.143 * ((gW i).f x * u x) - ∑ j ∈ range nvs, vsc j * ovl (gw i) (vsg j) * (((gW i).mix (gS j)).f x * u x) := by
    simp only [Us, cmb, sub_mul, sum_mul]; congr 1; refine sum_congr rfl fun j _ => ?_
    --> j : ℕ;  x✝ : j ∈ range nvs
    --> ⊢ vsc j * (gS j).f x * ((gW i).f x * u x) = vsc j * ovl (gw i) (vsg j) * (((gW i).mix (gS j)).f x * u x)
    have : _ = ovl (gw i) (vsg j) * _ := (gW i).mul (gS j) x
    --> this : (gW i).f x * (gS j).f x = ovl (gw i) (vsg j) * ((gW i).mix (gS j)).f x
    linear_combination vsc j * u x * this
  rw [form_TK Us_w (Ga.trial _) h, Ga.parts _ h]; simp only [e]; isplit
  --> ⊢ itm u (npl + i) = (∫ (x : Space), Ga.at 1 (gW i) x * u x) / 2 + ((0.143 * ∫ (a : Space), (gW i).f a * u a) - ∑ x ∈ range nvs, vsc x * ovl (gw i) (vsg x) * ∫ (a : Space), ((gW i).mix (gS x)).f a * u a)
  have n : ¬ npl + i < npl := by omega
  simp only [itm, na, n, if_false]; rw [sum_range_add]
  --> ⊢ (∑ x ∈ range 2, ac (npl + i) x * ∫ (x_1 : Space), Ga.at (an (npl + i) x) (gA (npl + i) x) x_1 * u x_1) + ∑ x ∈ range nvs, ac (npl + i) (2 + x) * ∫ (x_1 : Space), Ga.at (an (npl + i) (2 + x)) (gA (npl + i) (2 + x)) x_1 * u x_1 = …
  simp [sum_range_succ, ac, an, gA, Ga.at0, ovl, d2, n, show ∀ x, ¬ 2 + x ≤ 1 by omega]; ring
lemma Tw_eq (i j) : form₁ Uw (gW i).f (gW j).f = Tw i j := by
  have k (g : Ga) : ∫ x, Uw x * g.f x = (∑ l ∈ range nvs, vsc l * ovl g.c (gS l).c - 7 * ∑ a ∈ range 5, (nZ a * cf (g.c 3) (d2 g.c (nX a)) - ∑ k ∈ range 2, qq a k * cf (g.c 3 + (w0 + wv k)) (d2 g.c (nX a))) + 0.851) / 6 := by
    simp only [Uw, div_mul_eq_mul_div]; simp only [cmb, VV, VA, add_mul, sub_mul, mul_assoc, sum_mul]; isplit
    --> ⊢ ((∑ x ∈ range nvs, vsc x * ∫ (a : Space), (gS x).f a * g.f a) - 7 * ∑ x ∈ range 5, ((nZ x * ∫ (a : Space), 1 / ‖a - pt (nX x)‖ * g.f a) - ∑ x_1 ∈ range 2, qq x x_1 * ∫ (a : Space), softCoulomb (1 / √(w0 + wv x_1)) ‖a - pt (nX x)‖ * g.f a) + 0.851 * ∫ (a : Space), g.f a) / 6 = …
    simp only [Ga.int, Ga.ov, Ga.coul, g.soft _ (add_pos w0_pos (wv_pos _)), mul_one, ovl_comm _ g.c]
  rw [Ga.form _ _ Uw_w, k]; /-> ⊢ ke ((gW i).c 3 + (gW j).c 3) (d2 (gW i).c (gW j).c) + ovl (gW i).c (gW j).c * ((∑ l ∈ range nvs, vsc l * ovl ((gW i).mix (gW j)).c (gS l).c - 7 * ∑ a ∈ range 5, (nZ a * cf (((gW i).mix (gW j)).c 3) (d2 ((gW i).mix (gW j)).c (nX a)) - ∑ k ∈ range 2, qq a k * cf (((gW i).mix (gW j)).c 3 + (w0 + wv k)) (d2 ((gW i).mix (gW j)).c (nX a))) + 0.851) / 6) = Tw i j -/ rfl
lemma one_body (M : Mul.Facts) (C : Cell.Facts) (F : One.Facts) {u} (h : Trial u) :
    quad 70 hh (fun p => ∫ x, chi p x * u x) ≤ form₁ (fun x => 0.142 - VV x) u u := by
  obtain ⟨b, hb⟩ : ∃ b : ℕ → ℝ, ∀ k, ∫ x, cmb npl gP (FA k) x * u x = b k := ⟨_, fun _ => rfl⟩
  obtain ⟨w, hw⟩ : ∃ w, w = cmb nw gW (lin nk XX b) := ⟨_, rfl⟩
  have tw : Trial w := hw ▸ cmb_trial ..
  obtain ⟨r, hr⟩ : ∃ r, r = fun x => u x - w x := ⟨_, rfl⟩
  have tr : Trial r := by rw [hr]; /-> ⊢ Trial fun x => u x - w x -/ fun_prop
  have hu : u = fun x => w x + r x := by simp [hr]
  have br (l) (hl : l < nk) : ∫ x, cmb npl gP (FA l) x * r x = lin nk Bm b l := by
    simp only [hr, mul_sub]; isplit; rw [hb]
    --> ⊢ b l - ∫ (a : Space), cmb npl gP (FA l) a * w a = lin nk Bm b l
    simp only [lin, Bm, mul_sub, sum_sub_distrib]; congr 1; /-> ⊢ b l = ∑ x ∈ range nk, b x * dl x l -/ simp [dl_eq, hl]
    --> ⊢ ∫ (a : Space), cmb npl gP (FA l) a * w a = ∑ x ∈ range nk, b x * ∑ i ∈ range nw, XX x i * SF i l
    rw [← lin_dot]; simp only [mul_comm _ (w _)]; rw [hw, cmb_int _ _ _ (by fun_prop)]
    --> ⊢ ∑ i ∈ range nw, lin nk XX b i * ∫ (x : Space), (gW i).f x * cmb npl gP (FA l) x = ∑ i ∈ range nw, lin nk XX b i * SF i l
    simp only [mul_comm (Ga.f _ _) (cmb _ _ _ _), cmb_int _ _ _ (Ga.rapid _), Ga.ov, gP_c]; /-> ⊢ ∑ x ∈ range nw, lin nk XX b x * ∑ x_1 ∈ range npl, FA l x_1 * ovl (gp x_1) (gW x).c = … -/ rfl
  have s1 := stage1 M C F tr
  --> s1 : 0.152 * NN r + ∫ (x : Space), (7 * VV x - 6 * cmb nvs gS vsc x - 0.136) * r x ^ 2 ≤ TK r r + ∑ k ∈ range nf, (∫ (x : Space), cmb nl gL (FF k) x * r x) ^ 2
  rw [sum_congr rfl fun k hk => by rw [← FA_hi, br _ (by have := mem_range.1 hk; unfold nk; omega), sq]] at s1
  --> s1 : … ≤ TK r r + ∑ k ∈ range nf, lin nk Bm b (70 + k) * lin nk Bm b (70 + k)
  have d := itm_dual M tr (lin nk CF b) (-1 / 0.152)
  --> d : 2 * (-1 / 0.152) * ∑ i ∈ range ni, lin nk CF b i * itm r i ≤ NN r + (-1 / 0.152) ^ 2 * quad ni G2 (lin nk CF b)
  have e1 : ∑ i ∈ range ni, lin nk CF b i * itm r i = -∑ l ∈ range nk, lin nk YY b l * lin nk Bm b l + form₁ Us w r := by
    rw [ni, sum_range_add]; congr 1
    --> ⊢ ∑ x ∈ range npl, lin nk CF b x * itm r x = -∑ l ∈ range nk, lin nk YY b l * lin nk Bm b l
    · rw [lin_dot, lin_dot, ← sum_neg_distrib]; refine sum_congr rfl fun k _ => ?_
      --> k : ℕ;  x✝ : k ∈ range nk
      --> ⊢ b k * ∑ i ∈ range npl, CF k i * itm r i = -(b k * ∑ i ∈ range nk, YY k i * lin nk Bm b i)
      rw [← mul_neg, sum_congr rfl fun l hl => (by rw [← br l (mem_range.1 hl), cmb_int _ _ _ tr.rapid] : YY k l * lin nk Bm b l = YY k l * ∑ i ∈ range npl, FA l i * ∫ x, (gP i).f x * r x), ← lin_dot, ← sum_neg_distrib]
      --> ⊢ … = b k * ∑ x ∈ range npl, -(lin nk FA (YY k) x * ∫ (x_1 : Space), (gP x).f x_1 * r x_1)
      congr 1; refine sum_congr rfl fun i hi => ?_; /-> i : ℕ;  hi : i ∈ range npl  ⊢ CF k i * itm r i = -(lin nk FA (YY k) i * ∫ (x : Space), (gP i).f x * r x) -/ simp [CF, itm, na, ac, an, gA, mem_range.1 hi, Ga.at0, lin]
    --> ⊢ ∑ x ∈ range nw, lin nk CF b (npl + x) * itm r (npl + x) = form₁ Us w r
    · rw [hw]; unfold cmb; rw [form₁_sum Us_w _ _ (fun _ _ => Ga.trial _) tr]; /-> ⊢ ∑ x ∈ range nw, lin nk CF b (npl + x) * itm r (npl + x) = ∑ i ∈ range nw, lin nk XX b i * form₁ Us (gW i).f r -/ simp [itm_res tr, lin, CF]
  have e2 : form₁ Uw w w = quad nw Tw (lin nk XX b) := by
    rw [hw]; unfold cmb; rw [form₁_sum_sum Uw_w _ _ _ _ (fun _ _ => Ga.trial _) (fun _ _ => Ga.trial _)]; /-> ⊢ ∑ i ∈ range nw, ∑ j ∈ range nw, lin nk XX b i * form₁ Uw (gW i).f (gW j).f * lin nk XX b j = quad nw Tw (lin nk XX b) -/ simp only [Tw_eq, quad]
  have e3 : quad nk (fun a b => if a < 70 ∧ b < 70 then hh a b else 0) b = quad 70 hh (fun p => ∫ x, chi p x * u x) := by
    have n (x) : ¬ 70 + x < 70 := by omega
    simp only [quad, nk, sum_range_add, n, and_false, false_and, if_false, mul_zero, zero_mul, sum_const_zero, add_zero]
    --> ⊢ ∑ i ∈ range 70, ∑ j ∈ range 70, (b i * if i < 70 ∧ j < 70 then hh i j else 0) * b j = ∑ x ∈ range 70, ∑ x_1 ∈ range 70, (∫ (x_2 : Space), chi x x_2 * u x_2) * hh x x_1 * ∫ (x : Space), chi x_1 x * u x
    refine sum_congr rfl fun i hi => sum_congr rfl fun j hj => ?_; rw [mem_range] at hi hj; /-> i : ℕ;  hi : i < 70;  j : ℕ;  hj : j < 70  ⊢ … = (∫ (x : Space), chi i x * u x) * hh i j * ∫ (x : Space), chi j x * u x -/ rw [if_pos ⟨hi, hj⟩, ← hb, ← hb, FA_lo hi, FA_lo hj]
  simp only [One.Facts, and_true] at F
  --> F : (∀ j < nl, 0 ≤ lv j) ∧ (psd nl fun i j => R1 i j - (if j ≤ i then tl i j (S1 i j) else 0) / 0.28 - if i = j then 1e-13 else 0) ∧ psd nk fun a b => ∑ i ∈ range nw, XX a i * TX b i + 2 * ∑ l ∈ range nk, YY a l * Bm b l - 1 / 0.152 * ∑ i ∈ range ni, CF a i * GC b i - ∑ l ∈ range nf, Bm a (70 + l) * Bm b (70 + l) - if a < 70 ∧ b < 70 then hh a b else 0
  have p := quad_nonneg F.2.2 b
  --> p : 0 ≤ quad nk (fun a b => ∑ i ∈ range nw, XX a i * TX b i + 2 * ∑ l ∈ range nk, YY a l * Bm b l - 1 / 0.152 * ∑ i ∈ range ni, CF a i * GC b i - ∑ l ∈ range nf, Bm a (70 + l) * Bm b (70 + l) - if a < 70 ∧ b < 70 then hh a b else 0) b
  rw [quad_sub, quad_sub, quad_sub, quad_add, quad_mul, quad_mul, e3, quad_gram _ _ YY, quad_gram nf] at p
  --> p : 0 ≤ quad nk (fun a b => ∑ i ∈ range nw, XX a i * TX b i) b + 2 * ∑ i ∈ range nk, lin nk YY b i * lin nk Bm b i - 1 / 0.152 * quad nk (fun a b => ∑ i ∈ range ni, CF a i * GC b i) b - ∑ i ∈ range nf, lin nk (fun a l => Bm a (70 + l)) b i * lin nk (fun b l => Bm b (70 + l)) b i - quad 70 hh fun p => ∫ (x : Space), chi p x * u x
  unfold TX GC at p; rw [quad_lin, quad_lin] at p
  --> p : 0 ≤ quad nw Tw (lin nk XX b) + … - 1 / 0.152 * quad ni G2 (lin nk CF b) - … - …
  have t : TK u u = TK w w + 2 * TK w r + TK r r := by
    have z : Weight fun _ : Space => (0:ℝ) := by fun_prop
    --> z : Weight fun x => 0
    unfold TK; nth_rw 1 [hu]; rw [form₁_add z tw tr h, form₁_comm, form₁_comm (φ := r), hu, form₁_add z tw tr tw, form₁_add z tw tr tr, form₁_comm (φ := r) (ψ := w)]; /-> ⊢ form₁ (fun x => 0) w w + form₁ (fun x => 0) w r + (form₁ (fun x => 0) w r + form₁ (fun x => 0) r r) = form₁ (fun x => 0) w w + 2 * form₁ (fun x => 0) w r + form₁ (fun x => 0) r r -/ ring
  have v : ∫ x, Uw x * (w x * w x) + 2 * (Us x * (w x * r x)) - (7 * VV x - 6 * cmb nvs gS vsc x - 0.136) * r x ^ 2 ≤ ∫ x, (0.142 - VV x) * (u x * u x) :=
    integral_mono_ae (by fun_prop) (by fun_prop) ((radial C).mono fun x hx => by
      --> x : Space
      --> hx : cmb nvs gS vsc x ≤ VV x + 1e-3 ∧ 7 * VV x - 6 * cmb nvs gS vsc x ≤ cmb nvc gV vcc x + ∑ a ∈ range 5, nZ a / 10000 * (1 / ‖x - pt (nX a)‖ ^ 2) + 1e-2
      --> ⊢ (fun x => Uw x * (w x * w x) + 2 * (Us x * (w x * r x)) - (7 * VV x - 6 * cmb nvs gS vsc x - 0.136) * r x ^ 2) x ≤ (fun x => (0.142 - VV x) * (u x * u x)) x
      simp only [hu, Uw, Us]; /-> ⊢ (cmb nvs gS vsc x - 7 * VV x + 0.851) / 6 * (w x * w x) + 2 * ((0.143 - cmb nvs gS vsc x) * (w x * r x)) - … ≤ (0.142 - VV x) * ((w x + r x) * (w x + r x)) -/ linarith [mul_nonneg (sub_nonneg.2 hx.1) (sq_nonneg (w x - 6 * r x))])
  isplit at v
  --> v : ((∫ (a : Space), Uw a * (w a * w a)) + 2 * ∫ (a : Space), Us a * (w a * r a)) - ∫ (a : Space), (7 * VV a - 6 * cmb nvs gS vsc a - 0.136) * r a ^ 2 ≤ …
  rw [form_TK (by fun_prop) h h]; rw [form_TK Us_w tw tr] at e1; rw [form_TK Uw_w tw tw] at e2
  --> e1 : … = … + (TK w r + ∫ (x : Space), Us x * (w x * r x))
  --> e2 : TK w w + ∫ (x : Space), Uw x * (w x * w x) = quad nw Tw (lin nk XX b)
  --> ⊢ (quad 70 hh fun p => ∫ (x : Space), chi p x * u x) ≤ TK u u + ∫ (x : Space), (0.142 - VV x) * (u x * u x)
  have e4 (l) : lin nk (fun a i => Bm a (70 + i)) b l = lin nk Bm b (70 + l) := rfl
  simp only [e4] at p; rw [e1] at d; /-> d : 2 * (-1 / 0.152) * (-∑ l ∈ range nk, lin nk YY b l * lin nk Bm b l + (TK w r + ∫ (x : Space), Us x * (w x * r x))) ≤ …;  p : 0 ≤ … - ∑ x ∈ range nf, lin nk Bm b (70 + x) * lin nk Bm b (70 + x) - … -/ linarith
end
end

-- Module Eri
section
noncomputable section
open QM Finset Real Numerics
set_option maxHeartbeats 200000
attribute [local irreducible] pa pb
lemma tri_succ (i) : tri (i+1) = tri i + (i+1) := by rw [tri]; simp
lemma pab (F : Base.Facts) {i j} (hi : i < 150) (hj : j < i + 1) : pa (tri i + j) = i ∧ pb (tri i + j) = j := by
  simp only [Base.Facts, and_true] at F
  --> F : ∀ i < 150, ∀ j < i + 1, pa (tri i + j) = i
  have := F i hi j hj; /-> this : pa (tri i + j) = i -/ exact ⟨this, by rw [pb, this]; /-> ⊢ tri i + j - tri i = j -/ omega⟩
lemma sum_pack (F : Base.Facts) {n} (h : n ≤ 150) (f : ℕ → ℕ → ℝ) : ∑ u ∈ range (tri n), f (pa u) (pb u) = ∑ i ∈ range n, ∑ j ∈ range (i+1), f i j := by
  induction n with
  --> h : 0 ≤ 150  ⊢ ∑ u ∈ range (tri 0), f (pa u) (pb u) = ∑ i ∈ range 0, ∑ j ∈ range (i + 1), f i j
  | zero => rw [tri]; /-> ⊢ ∑ u ∈ range (if 0 = 0 then 0 else tri (0 - 1) + 0), f (pa u) (pb u) = … -/ simp
  --> ih : n ≤ 150 → ∑ u ∈ range (tri n), f (pa u) (pb u) = ∑ i ∈ range n, ∑ j ∈ range (i + 1), f i j
  --> h : n + 1 ≤ 150
  --> ⊢ ∑ u ∈ range (tri (n + 1)), f (pa u) (pb u) = ∑ i ∈ range (n + 1), ∑ j ∈ range (i + 1), f i j
  | succ n ih => rw [tri_succ, sum_range_add, ih (by omega), sum_range_succ (fun i => ∑ j ∈ range (i+1), f i j)]; /-> ⊢ ∑ i ∈ range n, ∑ j ∈ range (i + 1), f i j + ∑ x ∈ range (n + 1), f (pa (tri n + x)) (pb (tri n + x)) = ∑ x ∈ range n, ∑ j ∈ range (x + 1), f x j + ∑ j ∈ range (n + 1), f n j -/ exact congrArg _ <| sum_congr rfl fun j hj => by rw [(pab F h (mem_range.1 hj)).1, (pab F h (mem_range.1 hj)).2]
lemma pk_comm (p q) : pk p q = pk q p := by simp [pk, max_comm, min_comm]
lemma pk_sym (F : Base.Facts) {p q} (hp : p < 150) (hq : q < 150) (f : ℕ → ℕ → ℝ) : f (pa (pk p q)) (pb (pk p q)) + f (pb (pk p q)) (pa (pk p q)) = f p q + f q p := by
  simp only [pk, pab F (max_lt hp hq) (Nat.lt_succ_of_le min_le_max)]; /-> ⊢ f (max p q) (min p q) + f (min p q) (max p q) = f p q + f q p -/ exact symm_mm (A := fun p q => f p q + f q p) (fun _ _ => add_comm _ _) p q
section
variable (n : ℕ) (g : ℕ → Ga) (C : ℕ → ℕ → ℝ) (Φ : ℝ → ℝ → ℝ)
def ao (i j k l : ℕ) := hw i j (ovl (g i).c (g j).c) * hw k l (ovl (g k).c (g l).c) * Φ (((g i).mix (g j)).c 3 + ((g k).mix (g l)).c 3) (d2 ((g i).mix (g j)).c ((g k).mix (g l)).c)
def tT0 (u v : ℕ) := if pa v ≤ pa u then hw (pa u) (pa v) (ao g Φ (pa u) (pb u) (pa v) (pb v)) else 0
def tT1 (u s k : ℕ) := if k ≤ pa u then ∑ l ∈ range (k+1), C s l * tT0 g Φ u (tri k + l) else 0
def tT2 (u v : ℕ) := ∑ k ∈ range (pa u + 1), (C (pa v) k * tT1 g C Φ u (pb v) k + C (pb v) k * tT1 g C Φ u (pa v) k)
def tT3 (v r i : ℕ) := ∑ j ∈ range (i+1), C r j * tT2 g C Φ (tri i + j) v
def tT4 (v u : ℕ) := ∑ i ∈ range n, (C (pa u) i * tT3 g C Φ v (pb u) i + C (pb u) i * tT3 g C Φ v (pa u) i)
lemma eri_eq (F : Base.Facts) (hn : n ≤ 150) {K} (hK : Weight K) (hΦ : ∀ (a : Ga) c, ∫ x, K (x - pt c) * a.f x = Φ (a.c 3) (d2 a.c c)) {p q r s} (hp : p < 150) (hq : q < 150) (hr : r < 150) (hs : s < 150) :
    ∫ x, ∫ y, cmb n g (C p) x * cmb n g (C q) x * (cmb n g (C r) y * cmb n g (C s) y) * K (x - y) = tT4 n g C Φ (pk r s) (pk p q) + tT4 n g C Φ (pk p q) (pk r s) := by
  let D (p q i j) := C p i * C q j + C q i * C p j
  let B (p q r s i k) := ∑ j ∈ range (i+1), ∑ l ∈ range (k+1), D p q i j * D r s k l * ao g Φ i j k l
  have t {p q r s} (hp : p < 150) (hq : q < 150) (hr : r < 150) (hs : s < 150) : tT4 n g C Φ (pk r s) (pk p q) = ∑ i ∈ range n, ∑ k ∈ range (i+1), hf i k * B p q r s i k := by
    refine sum_congr rfl fun i hi => ?_; rw [mem_range] at hi
    --> i : ℕ;  hi : i < n
    --> ⊢ C (pa (pk p q)) i * tT3 g C Φ (pk r s) (pb (pk p q)) i + C (pb (pk p q)) i * tT3 g C Φ (pk r s) (pa (pk p q)) i = …
    rw [pk_sym F hp hq fun a b => C a i * tT3 g C Φ _ b i]; simp only [B, tT3, mul_sum, ← sum_add_distrib]; rw [sum_comm]
    --> ⊢ ∑ x ∈ range (i + 1), (C p i * (C q x * tT2 g C Φ (tri i + x) (pk r s)) + C q i * (C p x * tT2 g C Φ (tri i + x) (pk r s))) = ∑ y ∈ range (i + 1), ∑ x ∈ range (i + 1), ∑ i_1 ∈ range (x + 1), hf i x * (D p q i y * D r s x i_1 * ao g Φ i y x i_1)
    refine sum_congr rfl fun j hj => ?_; have e := pab F (by omega) (mem_range.1 hj)
    --> j : ℕ;  hj : j ∈ range (i + 1);  e : pa (tri i + j) = i ∧ pb (tri i + j) = j
    --> ⊢ C p i * (C q j * tT2 g C Φ (tri i + j) (pk r s)) + C q i * (C p j * tT2 g C Φ (tri i + j) (pk r s)) = ∑ x ∈ range (i + 1), ∑ i_1 ∈ range (x + 1), hf i x * (D p q i j * D r s x i_1 * ao g Φ i j x i_1)
    simp only [tT2, e, mul_sum, ← sum_add_distrib]; refine sum_congr rfl fun k hk => ?_; have le := mem_range_succ_iff.1 hk
    --> k : ℕ;  hk : k ∈ range (i + 1);  le : k ≤ i
    --> ⊢ C p i * (C q j * (C (pa (pk r s)) k * tT1 g C Φ (tri i + j) (pb (pk r s)) k + C (pb (pk r s)) k * tT1 g C Φ (tri i + j) (pa (pk r s)) k)) + C q i * (C p j * (C (pa (pk r s)) k * tT1 g C Φ (tri i + j) (pb (pk r s)) k + C (pb (pk r s)) k * tT1 g C Φ (tri i + j) (pa (pk r s)) k)) = ∑ i_1 ∈ range (k + 1), hf i k * (D p q i j * D r s k i_1 * ao g Φ i j k i_1)
    rw [pk_sym F hr hs fun a b => C a k * tT1 g C Φ _ b k]; simp only [tT1, e, le, if_true, mul_sum, ← sum_add_distrib]; refine sum_congr rfl fun l hl => ?_
    --> l : ℕ;  hl : l ∈ range (k + 1)
    --> ⊢ C p i * (C q j * (C r k * (C s l * tT0 g Φ (tri i + j) (tri k + l)) + C s k * (C r l * tT0 g Φ (tri i + j) (tri k + l)))) + C q i * (C p j * (C r k * (C s l * tT0 g Φ (tri i + j) (tri k + l)) + C s k * (C r l * tT0 g Φ (tri i + j) (tri k + l)))) = hf i k * (D p q i j * D r s k l * ao g Φ i j k l)
    simp only [tT0, e, pab F (by omega) (mem_range.1 hl), le, if_true, hw_eq, D]; /-> ⊢ C p i * (C q j * (C r k * (C s l * (hf i k * ao g Φ i j k l)) + C s k * (C r l * (hf i k * ao g Φ i j k l)))) + C q i * (C p j * (C r k * (C s l * (hf i k * ao g Φ i j k l)) + C s k * (C r l * (hf i k * ao g Φ i j k l)))) = hf i k * ((C p i * C q j + C q i * C p j) * (C r k * C s l + C s k * C r l) * ao g Φ i j k l) -/ ring
  have m (p q x) : cmb n g (C p) x * cmb n g (C q) x = ∑ a ∈ (range n).sigma fun i => range (i+1), D p q a.1 a.2 * hw a.1 a.2 (ovl (g a.1).c (g a.2).c) * ((g a.1).mix (g a.2)).f x := by
    rw [cmb, cmb, sum_mul_sum, sum_half, sum_sigma]; simp only [hw_eq, mul_assoc, ← Ga.mul, D]; /-> ⊢ ∑ x_1 ∈ range n, ∑ x_2 ∈ range (x_1 + 1), hf x_1 x_2 * (C p x_1 * ((g x_1).f x * (C q x_2 * (g x_2).f x)) + C p x_2 * ((g x_2).f x * (C q x_1 * (g x_1).f x))) = ∑ x_1 ∈ range n, ∑ x_2 ∈ range (x_1 + 1), (C p x_1 * C q x_2 + C q x_1 * C p x_2) * (hf x_1 x_2 * ((g x_1).f x * (g x_2).f x)) -/ sring
  have sy (i k) : B r s p q i k = B p q r s k i := by
    simp only [B]; rw [sum_comm]; refine sum_congr rfl fun _ _ => sum_congr rfl fun _ _ => ?_
    --> x✝² : x✝³ ∈ range (k + 1);  x✝ : x✝¹ ∈ range (i + 1)
    --> ⊢ D r s i x✝¹ * D p q k x✝³ * ao g Φ i x✝¹ k x✝³ = D p q k x✝³ * D r s i x✝¹ * ao g Φ k x✝³ i x✝¹
    unfold ao; rw [d2_comm, add_comm (Ga.c _ _)]; /-> ⊢ D r s i x✝¹ * D p q k x✝³ * (hw i x✝¹ (ovl (g i).c (g x✝¹).c) * hw k x✝³ (ovl (g k).c (g x✝³).c) * Φ (((g k).mix (g x✝³)).c 3 + ((g i).mix (g x✝¹)).c 3) (d2 ((g k).mix (g x✝³)).c ((g i).mix (g x✝¹)).c)) = D p q k x✝³ * D r s i x✝¹ * (hw k x✝³ (ovl (g k).c (g x✝³).c) * hw i x✝¹ (ovl (g i).c (g x✝¹).c) * Φ (((g k).mix (g x✝³)).c 3 + ((g i).mix (g x✝¹)).c 3) (d2 ((g k).mix (g x✝³)).c ((g i).mix (g x✝¹)).c)) -/ ring
  have I (a b : Ga) : ∫ x, ∫ y, a.f x * b.f y * K (x - y) = Φ (a.c 3 + b.c 3) (d2 a.c b.c) := by rw [a.inter b hK, hΦ]; /-> ⊢ Φ ((a.conv b).c 3) (d2 (a.conv b).c b.c) = Φ (a.c 3 + b.c 3) (d2 a.c b.c) -/ rfl
  rw [t hp hq hr hs, t hr hs hp hq]; simp only [m, sy, ← sum_add_distrib, ← mul_add]
  --> ⊢ ∫ (x : Space) (y : Space), ((∑ a ∈ (range n).sigma fun i => range (i + 1), D p q a.fst a.snd * hw a.fst a.snd (ovl (g a.fst).c (g a.snd).c) * ((g a.fst).mix (g a.snd)).f x) * ∑ a ∈ (range n).sigma fun i => range (i + 1), D r s a.fst a.snd * hw a.fst a.snd (ovl (g a.fst).c (g a.snd).c) * ((g a.fst).mix (g a.snd)).f y) * K (x - y) = ∑ x ∈ range n, ∑ x_1 ∈ range (x + 1), hf x x_1 * (B p q r s x x_1 + B p q r s x_1 x)
  rw [← sum_half, interaction_sum_sum hK _ _ _ _ (fun _ _ => Ga.rapid _) (fun _ _ => Ga.rapid _)]
  --> ⊢ ∑ i ∈ …, D p q i.fst i.snd * hw i.fst i.snd (ovl (g i.fst).c (g i.snd).c) * ∑ j ∈ …, D r s j.fst j.snd * hw j.fst j.snd (ovl (g j.fst).c (g j.snd).c) * ∫ (x : Space) (y : Space), ((g i.fst).mix (g i.snd)).f x * ((g j.fst).mix (g j.snd)).f y * K (x - y) = ∑ i ∈ range n, ∑ j ∈ range n, B p q r s i j
  simp only [I, sum_sigma, mul_sum, B, ao]; refine sum_congr rfl fun i _ => ?_; rw [sum_comm]; /-> i : ℕ;  x✝ : i ∈ range n  ⊢ (long) -/ sring
end
end
end

-- Module Sos
def Sos.Facts : Prop :=
  (Numerics.psd (70 : ℕ) fun «p» «q» : ℕ => (Numerics.«XC» «p» «q»)) ∧
  (Numerics.psd (70 : ℕ) fun «p» «q» : ℕ => (Numerics.«XH» «p» «q»)) ∧
  True
section
noncomputable section
open QM Finset Real Numerics
open scoped RealInnerProductSpace
def S4 (f : ℕ → ℕ → ℕ → ℕ → ℝ) := ∑ p ∈ range 70, ∑ q ∈ range 70, ∑ r ∈ range 70, ∑ s ∈ range 70, f p q r s
lemma S12 (f) : S4 f = S4 fun p q r s => f q p r s := sum_comm
lemma S23 (f) : S4 f = S4 fun p q r s => f p r q s := sum_congr rfl fun _ _ => sum_comm
lemma S34 (f) : S4 f = S4 fun p q r s => f p q s r := sum_congr rfl fun _ _ => sum_congr rfl fun _ _ => sum_comm
lemma S4_cg {f g} (h : ∀ p < 70, ∀ q < 70, ∀ r < 70, ∀ s < 70, f p q r s = g p q r s) : S4 f = S4 g := by
  iterate 4 refine sum_congr rfl fun _ _ => ?_
  --> x✝⁷ : ℕ;  x✝⁶ : x✝⁷ ∈ range 70;  x✝⁵ : ℕ;  x✝⁴ : x✝⁵ ∈ range 70;  x✝³ : ℕ;  x✝² : x✝³ ∈ range 70
  --> x✝¹ : ℕ;  x✝ : x✝¹ ∈ range 70  ⊢ f x✝⁷ x✝⁵ x✝³ x✝¹ = g x✝⁷ x✝⁵ x✝³ x✝¹
  apply h <;> rwa [← mem_range]
lemma S4_add (f g) : S4 f + S4 g = S4 fun p q r s => f p q r s + g p q r s := by simp only [S4, sum_add_distrib]
lemma S4_mul (c : ℝ) (f) : c * S4 f = S4 fun p q r s => c * f p q r s := by simp only [S4, mul_sum]
lemma sum_dl {n i} (h : i ∈ range n) (f : ℕ → ℝ) : ∑ j ∈ range n, dl i j * f j = f i := by simp [dl_eq, mem_range.1 h]
lemma Sd (f : ℕ → ℕ → ℕ → ℕ → ℝ) : S4 (fun p q r s => dl r s * f p q r s) = ∑ p ∈ range 70, ∑ q ∈ range 70, ∑ r ∈ range 70, f p q r r :=
  sum_congr rfl fun _ _ => sum_congr rfl fun _ _ => sum_congr rfl fun _ h => sum_dl h _
lemma Sd2 (f : ℕ → ℕ → ℕ → ℕ → ℝ) : S4 (fun p q r s => dl p r * (dl q s * f p q r s)) = ∑ p ∈ range 70, ∑ q ∈ range 70, f p q p q :=
  sum_congr rfl fun _ h => sum_congr rfl fun _ k => by simp only [← mul_sum, sum_dl h, sum_dl k]
def lf (e i k : ℕ) : ℝ := Lsc e i * (LL e i k - 32896)
lemma Gr_eq {e i j} (h : e < 2 ∨ max i j < 2485) : Gr e i j = ∑ k ∈ range (rk e), lf e i k * lf e j k := by
  rw [Gr, Ld, if_pos ⟨min_le_max, h⟩]; unfold Ls; push_cast
  --> ⊢ Lsc e i * Lsc e j * (∑ x ∈ range (rk e), ↑(LL e (max i j) x) * ↑(LL e (min i j) x) + ↑(rk e) * 32896 * 32896 - 32896 * (∑ x ∈ range (rk e), ↑(LL e i x) + ∑ x ∈ range (rk e), ↑(LL e j x))) = …
  rw [symm_mm (A := fun i j => ∑ k ∈ range (rk e), (LL e i k : ℝ) * LL e j k) (fun _ _ => by sring), show (rk e : ℝ) * 32896 * 32896 = ∑ k ∈ range (rk e), 32896 * 32896 by simp [mul_assoc]]
  --> ⊢ Lsc e i * Lsc e j * (∑ k ∈ range (rk e), ↑(LL e i k) * ↑(LL e j k) + ∑ k ∈ range (rk e), 32896 * 32896 - …) = …
  simp only [← sum_add_distrib, mul_sum, ← sum_sub_distrib, lf]; /-> ⊢ ∑ i_1 ∈ range (rk e), Lsc e i * Lsc e j * (↑(LL e i i_1) * ↑(LL e j i_1) + 32896 * 32896 - 32896 * (↑(LL e i i_1) + ↑(LL e j i_1))) = ∑ k ∈ range (rk e), Lsc e i * (↑(LL e i k) - 32896) * (Lsc e j * (↑(LL e j k) - 32896)) -/ sring
lemma gram4 (n) (l : ℕ → ℕ → ℕ → ℝ) (c : ℕ → ℝ) (v : ℕ → ℕ → Fock) (w : Fock) :
    0 ≤ S4 (fun p q r s => (∑ k ∈ range n, l p q k * l r s k) * ⟪v p q, v r s⟫) + 2 * ∑ p ∈ range 70, ∑ q ∈ range 70, (∑ k ∈ range n, l p q k * c k) * ⟪v p q, w⟫ + (∑ k ∈ range n, c k * c k) * ⟪w, w⟫ := by
  induction n with
  --> ⊢ 0 ≤ (S4 fun p q r s => (∑ k ∈ range 0, l p q k * l r s k) * ⟪v p q, v r s⟫) + 2 * ∑ p ∈ range 70, ∑ q ∈ range 70, (∑ k ∈ range 0, l p q k * c k) * ⟪v p q, w⟫ + (∑ k ∈ range 0, c k * c k) * ⟪w, w⟫
  | zero => simp [S4]
  | succ n ih =>
    --> ih : 0 ≤ (S4 fun p q r s => (∑ k ∈ range n, l p q k * l r s k) * ⟪v p q, v r s⟫) + 2 * ∑ p ∈ range 70, ∑ q ∈ range 70, (∑ k ∈ range n, l p q k * c k) * ⟪v p q, w⟫ + (∑ k ∈ range n, c k * c k) * ⟪w, w⟫
    --> ⊢ 0 ≤ (S4 fun p q r s => (∑ k ∈ range (n + 1), l p q k * l r s k) * ⟪v p q, v r s⟫) + 2 * ∑ p ∈ range 70, ∑ q ∈ range 70, (∑ k ∈ range (n + 1), l p q k * c k) * ⟪v p q, w⟫ + (∑ k ∈ range (n + 1), c k * c k) * ⟪w, w⟫
    have := real_inner_self_nonneg (x := ∑ p ∈ range 70, ∑ q ∈ range 70, l p q n • v p q + c n • w)
    --> this : 0 ≤ ⟪∑ p ∈ range 70, ∑ q ∈ range 70, l p q n • v p q + c n • w, ∑ p ∈ range 70, ∑ q ∈ range 70, l p q n • v p q + c n • w⟫
    rw [real_inner_add_add_self] at this; simp only [sum_inner, real_inner_smul_left] at this; simp only [inner_sum, real_inner_smul_right, mul_sum _ _ (l _ _ _), ← mul_assoc] at this
    --> this : 0 ≤ ∑ x ∈ range 70, ∑ x_1 ∈ range 70, ∑ x_2 ∈ range 70, ∑ x_3 ∈ range 70, l x x_1 n * l x_2 x_3 n * ⟪v x x_1, v x_2 x_3⟫ + 2 * ∑ x ∈ range 70, ∑ x_1 ∈ range 70, l x x_1 n * c n * ⟪v x x_1, w⟫ + c n * c n * ⟪w, w⟫
    simp only [S4, sum_range_succ _ n, add_mul, sum_add_distrib] at ih ⊢; /-> ih : 0 ≤ ∑ x ∈ range 70, ∑ x_1 ∈ range 70, ∑ x_2 ∈ range 70, ∑ x_3 ∈ range 70, (∑ k ∈ range n, l x x_1 k * l x_2 x_3 k) * ⟪v x x_1, v x_2 x_3⟫ + … + (∑ k ∈ range n, c k * c k) * ⟪w, w⟫  ⊢ (long) -/ linarith
lemma gram4' (n) (l : ℕ → ℕ → ℕ → ℝ) (v : ℕ → ℕ → Fock) : 0 ≤ S4 (fun p q r s => (∑ k ∈ range n, l p q k * l r s k) * ⟪v p q, v r s⟫) := by
  simpa using gram4 n l 0 v 0
lemma sum_two (f : ℕ → ℝ) : ∑ i ∈ range 2, f i = f 0 + f 1 := by simp [sum_range_succ]
def so (p s : ℕ) := 2 * p + s
lemma dso (p q s t) (hs : s < 2) (ht : t < 2) : SpinOrbitals.δ (so p s) (so q t) = if s = t then dl p q else 0 := by
  simp only [SpinOrbitals.δ, dl_eq, show so p s = so q t ↔ s = t ∧ p = q by unfold so; omega, ite_and]
variable (m : SpinOrbitals (· % 2) (spinCount 22 11))
def g1 (p q : ℕ) := ∑ a ∈ range 2, m.γ (so p a) (so q a)
def g2 (p q r s : ℕ) := ∑ a ∈ range 2, ∑ b ∈ range 2, m.Γ (so p a) (so q b) (so r a) (so s b)
lemma g2_sw (p q r s) : g2 m p q r s = g2 m q p s r := …  -- left out, as it's much like another proof
macro "spn" : tactic => `(tactic| simp (disch := decide) only [g1, g2, sum_two, dso, if_true, if_false, one_ne_zero, zero_ne_one])
lemma sos (F : Sos.Facts) : 0 ≤ cS + ∑ p ∈ range 70, ∑ q ∈ range 70, hS p q * g1 m p q + S4 fun p q r s => ZZ p q r s * g2 m p q r s := by
  simp only [Sos.Facts, and_true] at F
  --> F : (psd 70 fun p q => XC p q) ∧ psd 70 fun p q => XH p q
  let v (a b p q) := m.c (so q b) (m.a (so p a) m.Ψ)
  have vS (p q r s) : ⟪v 0 0 p q + v 1 1 p q, v 0 0 r s + v 1 1 r s⟫ = dl q s * g1 m p r + g2 m p s q r := by
    simp only [v, inner_add_left, inner_add_right, m.G, m.Γ_swap_right _ _ (so r _) (so q _)]; spn; ring
  have v0 (p q) : ⟪v 0 0 p q + v 1 1 p q, m.Ψ⟫ = g1 m p q := by simp only [v, inner_add_left, m.adjoint]; spn; /-> ⊢ ⟪(m.a (so p 0)) m.Ψ, (m.a (so q 0)) m.Ψ⟫ + ⟪(m.a (so p 1)) m.Ψ, (m.a (so q 1)) m.Ψ⟫ = m.γ (so p 0) (so q 0) + m.γ (so p 1) (so q 1) -/ rfl
  have A := gram4 (rk 0) (fun p q => lf 0 (p * 70 + q)) (lf 0 4900) (fun p q => v 0 0 p q + v 1 1 p q) m.Ψ
  --> A : 0 ≤ (S4 fun p q r s => (∑ k ∈ range (rk 0), lf 0 (p * 70 + q) k * lf 0 (r * 70 + s) k) * ⟪v 0 0 p q + v 1 1 p q, v 0 0 r s + v 1 1 r s⟫) + 2 * ∑ p ∈ range 70, ∑ q ∈ range 70, (∑ k ∈ range (rk 0), lf 0 (p * 70 + q) k * lf 0 4900 k) * ⟪v 0 0 p q + v 1 1 p q, m.Ψ⟫ + (∑ k ∈ range (rk 0), lf 0 4900 k * lf 0 4900 k) * ⟪m.Ψ, m.Ψ⟫
  simp only [← Gr_eq (e := 0) (.inl two_pos), vS, v0, m.normal, mul_add, ← S4_add, mul_left_comm _ (dl _ _)] at A
  --> A : 0 ≤ ((S4 fun p q r s => dl q s * (Gr 0 (p * 70 + q) (r * 70 + s) * g1 m p r)) + S4 fun p q r s => Gr 0 (p * 70 + q) (r * 70 + s) * g2 m p s q r) + 2 * ∑ x ∈ range 70, ∑ x_1 ∈ range 70, Gr 0 (x * 70 + x_1) 4900 * g1 m x x_1 + Gr 0 4900 4900 * 1
  have B : 0 ≤ S4 (fun p q r s => dl q s * (3 * XG 1 p q r s * g1 m p r)) + S4 (fun p q r s => -2 * XG 1 p q r s * g2 m p s r q) + S4 (fun p q r s => -XG 1 p q r s * g2 m p s q r) := by
    have k := gram4' (rk 1) (fun p q => lf 1 (p * 70 + q))
    --> k : ∀ (v : ℕ → ℕ → Fock), 0 ≤ S4 fun p q r s => (∑ k ∈ range (rk 1), lf 1 (p * 70 + q) k * lf 1 (r * 70 + s) k) * ⟪v p q, v r s⟫
    refine (add_nonneg (k fun p q => v 0 0 p q - v 1 1 p q) (mul_nonneg zero_le_two (add_nonneg (k (v 0 1)) (k (v 1 0))))).trans_eq ?_
    --> ⊢ (S4 fun p q r s => (∑ k ∈ range (rk 1), lf 1 (p * 70 + q) k * lf 1 (r * 70 + s) k) * ⟪v 0 0 p q - v 1 1 p q, v 0 0 r s - v 1 1 r s⟫) + 2 * ((S4 fun p q r s => (∑ k ∈ range (rk 1), lf 1 (p * 70 + q) k * lf 1 (r * 70 + s) k) * ⟪v 0 1 p q, v 0 1 r s⟫) + S4 fun p q r s => (∑ k ∈ range (rk 1), lf 1 (p * 70 + q) k * lf 1 (r * 70 + s) k) * ⟪v 1 0 p q, v 1 0 r s⟫) = …
    simp only [S4_add, S4_mul]; refine S4_cg fun p _ q _ r _ s _ => ?_
    --> p : ℕ;  x✝³ : p < 70;  q : ℕ;  x✝² : q < 70;  r : ℕ;  x✝¹ : r < 70;  s : ℕ;  x✝ : s < 70
    --> ⊢ … + 2 * (… + …) = … + -2 * XG 1 p q r s * g2 m p s r q + -XG 1 p q r s * g2 m p s q r
    simp only [← Gr_eq (e := 1) (.inl one_lt_two), XG, v, inner_sub_left, inner_sub_right, m.G]; spn; simp only [m.Γ_swap_right _ _ (so r _) (so q _)]; ring
  have Q : 0 ≤ S4 (fun p q r s => dl p r * (dl q s * (4 * XQ p q r s))) + S4 (fun p q r s => dl p s * (dl q r * (-2 * XQ p q r s))) + S4 (fun p q r s => dl p r * (-2 * XQ p q r s * g1 m q s)) + S4 (fun p q r s => dl q s * (-2 * XQ p q r s * g1 m p r)) + S4 (fun p q r s => dl p s * (XQ p q r s * g1 m q r)) + S4 (fun p q r s => dl q r * (XQ p q r s * g1 m p s)) + S4 (fun p q r s => XQ p q r s * g2 m p q r s) := by
    have k (a b) := add_nonneg (gram4' (rk 2) (fun p q => lf 2 (pq p q)) fun p q => m.c (so p a) (m.c (so q b) m.Ψ)) (gram4' (rk 3) (fun p q => lf 3 (pq p q)) fun p q => sg p q • m.c (so p a) (m.c (so q b) m.Ψ))
    --> k : ∀ (a b : ℕ), 0 ≤ (S4 fun p q r s => (∑ k ∈ range (rk 2), lf 2 (pq p q) k * lf 2 (pq r s) k) * ⟪(m.c (so p a)) ((m.c (so q b)) m.Ψ), (m.c (so r a)) ((m.c (so s b)) m.Ψ)⟫) + S4 fun p q r s => (∑ k ∈ range (rk 3), lf 3 (pq p q) k * lf 3 (pq r s) k) * ⟪sg p q • (m.c (so p a)) ((m.c (so q b)) m.Ψ), sg r s • (m.c (so r a)) ((m.c (so s b)) m.Ψ)⟫
    refine (add_nonneg (add_nonneg (k 0 0) (k 0 1)) (add_nonneg (k 1 0) (k 1 1))).trans_eq ?_
    simp only [S4_add]; refine S4_cg fun p _ q _ r _ s _ => ?_
    --> p : ℕ;  x✝³ : p < 70;  q : ℕ;  x✝² : q < 70;  r : ℕ;  x✝¹ : r < 70;  s : ℕ;  x✝ : s < 70  ⊢ (long)
    have l : max (pq p q) (pq r s) < 2485 := by unfold pq; /-> ⊢ max (pk p q % 2485) (pk r s % 2485) < 2485 -/ omega
    simp only [← Gr_eq (.inr l), XQ, real_inner_smul_left, real_inner_smul_right, m.Q, m.Γ_comm (so r _) _ (so p _), m.γ_comm (so s _) (so q _), m.γ_comm (so s _) (so p _), m.γ_comm (so r _) (so q _), m.γ_comm (so r _) (so p _)]; spn; ring
  have H : 0 ≤ ∑ p ∈ range 70, ∑ q ∈ range 70, (dl p q * (2 * XH p q) - XH p q * g1 m p q) := by
    have k (a) := Fock.sum_inner_nonneg F.2 fun p => m.c (so p a) m.Ψ
    --> k : ∀ (a : ℕ), 0 ≤ ∑ i ∈ range 70, ∑ j ∈ range 70, XH i j * ⟪(m.c (so i a)) m.Ψ, (m.c (so j a)) m.Ψ⟫
    refine (add_nonneg (k 0) (k 1)).trans_eq ?_; simp only [← sum_add_distrib]; refine sum_congr rfl fun p _ => sum_congr rfl fun q _ => ?_
    --> p : ℕ;  x✝¹ : p ∈ range 70;  q : ℕ;  x✝ : q ∈ range 70
    --> ⊢ XH p q * ⟪(m.c (so p 0)) m.Ψ, (m.c (so q 0)) m.Ψ⟫ + XH p q * ⟪(m.c (so p 1)) m.Ψ, (m.c (so q 1)) m.Ψ⟫ = dl p q * (2 * XH p q) - XH p q * g1 m p q
    simp only [m.inner_c, m.normal]; spn; simp only [SpinOrbitals.γ, real_inner_comm (m.a (so p _) _)]; /-> ⊢ XH p q * (dl p q * 1 - ⟪(m.a (so p 0)) m.Ψ, (m.a (so q 0)) m.Ψ⟫) + XH p q * (dl p q * 1 - ⟪(m.a (so p 1)) m.Ψ, (m.a (so q 1)) m.Ψ⟫) = dl p q * (2 * XH p q) - XH p q * (⟪(m.a (so p 0)) m.Ψ, (m.a (so q 0)) m.Ψ⟫ + ⟪(m.a (so p 1)) m.Ψ, (m.a (so q 1)) m.Ψ⟫) -/ ring
  simp only [sum_sub_distrib] at H; rw [sum_congr rfl fun p hp => sum_dl hp _] at H
  --> H : 0 ≤ ∑ p ∈ range 70, 2 * XH p p - ∑ x ∈ range 70, ∑ x_1 ∈ range 70, XH x x_1 * g1 m x x_1
  have C : 0 ≤ ∑ p ∈ range 70, ∑ q ∈ range 70, XC p q * (21 * g1 m p q - ∑ r ∈ range 70, g2 m p r q r) := by
    have o (p a) : so p a % 2 = a % 2 := by unfold so; /-> ⊢ (2 * p + a) % 2 = a % 2 -/ omega
    have k (a b) := m.psd_contraction (b % 2) (I := (range 70).image (so · b)) (by intro r h; obtain ⟨x, _, rfl⟩ := mem_image.1 h; exact o _ _) 70 (so · a)
    --> k : ∀ (a b : ℕ), psd 70 fun i j => (↑(spinCount 22 11 (b % 2)) - SpinOrbitals.δ (so j a % 2) (b % 2)) * m.γ (so i a) (so j a) - ∑ r ∈ image (fun x => so x b) (range 70), m.Γ (so i a) r (so j a) r
    refine (psd_trace F.1 (psd_add (psd_add (k 0 0) (k 0 1)) (psd_add (k 1 0) (k 1 1))) fun i _ j _ => ?_).trans_eq ?_
    --> i : ℕ;  x✝¹ : i < 70;  j : ℕ;  x✝ : j < 70  ⊢ (long)
    · simp only [o, m.γ_comm (so i _) (so j _), m.Γ_comm (so i _) _ (so j _)]
    refine sum_congr rfl fun p _ => sum_congr rfl fun q _ => ?_
    --> p : ℕ;  x✝¹ : p ∈ range 70;  q : ℕ;  x✝ : q ∈ range 70  ⊢ (long)
    have j (b) : Set.InjOn (so · b) (range 70) := fun x _ y _ h => by simpa [so] using h
    simp only [sum_image (j _), o]; spn; congr 1; simp [sum_add_distrib, spinCount, SpinOrbitals.δ]; ring
  have N : ∑ p ∈ range 70, ∑ q ∈ range 70, dl p q * (|lam| * g1 m p q) ≤ |lam| * 22 := by
    rw [sum_congr rfl fun p hp => sum_dl hp _, ← mul_sum]; refine mul_le_mul_of_nonneg_left ?_ (abs_nonneg _)
    --> ⊢ ∑ i ∈ range 70, g1 m i i ≤ 22
    have j (b) : Set.InjOn (so · b) (range 70) := fun x _ y _ h => by simpa [so] using h
    have k (b) := m.trace_le (b % 2) (I := (range 70).image (so · b)) (by intro r h; obtain ⟨x, _, rfl⟩ := mem_image.1 h; show so x b % 2 = _; unfold so; /-> b x : ℕ;  left✝ : x ∈ range 70;  h : so x b ∈ image (fun x => so x b) (range 70)  ⊢ (2 * x + b) % 2 = b % 2 -/ omega)
    --> k : ∀ (b : ℕ), ∑ r ∈ image (fun x => so x b) (range 70), m.γ r r ≤ ↑(spinCount 22 11 (b % 2))
    have := add_le_add (k 0) (k 1); rw [sum_image (j _), sum_image (j _)] at this
    --> this : ∑ x ∈ range 70, m.γ (so x 0) (so x 0) + ∑ x ∈ range 70, m.γ (so x 1) (so x 1) ≤ ↑(spinCount 22 11 (0 % 2)) + ↑(spinCount 22 11 (1 % 2))
    simp only [g1, sum_two, sum_add_distrib]; refine this.trans ?_; /-> ⊢ ↑(spinCount 22 11 (0 % 2)) + ↑(spinCount 22 11 (1 % 2)) ≤ 22 -/ norm_num [spinCount]
  have Z : (S4 fun p q r s => ZZ p q r s * g2 m p q r s) = S4 (fun p q r s => Gr 0 (p * 70 + q) (r * 70 + s) * g2 m p s q r) + S4 (fun p q r s => -2 * XG 1 p q r s * g2 m p s r q) + S4 (fun p q r s => -XG 1 p q r s * g2 m p s q r) + S4 (fun p q r s => XQ p q r s * g2 m p q r s) + S4 (fun p q r s => dl q s * (-XC p r * g2 m p q r s)) := by
    have a (f) : S4 f = S4 fun p q r s => f p r s q := by rw [S34, S23]
    have b (f) : S4 f = S4 fun p q r s => f p s r q := by rw [S34, S23, S34]
    rw [a fun p q r s => Gr 0 _ _ * _, a fun p q r s => -XG 1 p q r s * _, b fun p q r s => -2 * XG 1 p q r s * _]
    --> ⊢ … = ((((S4 fun p q r s => Gr 0 (p * 70 + r) (s * 70 + q) * g2 m p q r s) + S4 fun p q r s => -2 * XG 1 p s r q * g2 m p q r s) + S4 fun p q r s => -XG 1 p r s q * g2 m p q r s) + …) + …
    simp only [S4_add]; refine S4_cg fun p _ q _ r _ s _ => ?_; simp only [ZZ, XG]; /-> p : ℕ;  x✝³ : p < 70;  q : ℕ;  x✝² : q < 70;  r : ℕ;  x✝¹ : r < 70;  s : ℕ;  x✝ : s < 70  ⊢ (Gr 0 (p * 70 + r) (s * 70 + q) - 2 * Gr 1 (p * 70 + s) (r * 70 + q) - Gr 1 (p * 70 + r) (s * 70 + q) + XQ p q r s - dl q s * XC p r) * g2 m p q r s = … + -2 * Gr 1 (p * 70 + s) (r * 70 + q) * g2 m p q r s + -Gr 1 (p * 70 + r) (s * 70 + q) * g2 m p q r s + XQ p q r s * g2 m p q r s + dl q s * (-XC p r * g2 m p q r s) -/ ring
  have d1 (f : ℕ → ℕ → ℕ → ℕ → ℝ) : S4 (fun p q r s => dl q s * f p q r s) = ∑ a ∈ range 70, ∑ b ∈ range 70, ∑ c ∈ range 70, f a c b c := by rw [S23, Sd]
  have d2 (f : ℕ → ℕ → ℕ → ℕ → ℝ) : S4 (fun p q r s => dl q r * f p q r s) = ∑ a ∈ range 70, ∑ b ∈ range 70, ∑ c ∈ range 70, f a c c b := by rw [S34, d1]
  have d3 (f : ℕ → ℕ → ℕ → ℕ → ℝ) : S4 (fun p q r s => dl p s * f p q r s) = ∑ a ∈ range 70, ∑ b ∈ range 70, ∑ c ∈ range 70, f c a b c := by rw [S12, d1]
  have d4 (f : ℕ → ℕ → ℕ → ℕ → ℝ) : S4 (fun p q r s => dl p r * f p q r s) = ∑ a ∈ range 70, ∑ b ∈ range 70, ∑ c ∈ range 70, f c a c b := by rw [S12, d2]
  rw [Sd2, S34, Sd2, d1, d2, d3, d4] at Q; rw [d1] at A B Z
  --> A : 0 ≤ (∑ a ∈ range 70, ∑ b ∈ range 70, ∑ c ∈ range 70, Gr 0 (a * 70 + c) (b * 70 + c) * g1 m a b + …) + … + Gr 0 4900 4900 * 1
  --> B : 0 ≤ (∑ a ∈ range 70, ∑ b ∈ range 70, ∑ c ∈ range 70, 3 * XG 1 a c b c * g1 m a b + …) + …
  --> Q : 0 ≤ ∑ p ∈ range 70, ∑ q ∈ range 70, 4 * XQ p q p q + ∑ p ∈ range 70, ∑ q ∈ range 70, -2 * XQ p q q p + ∑ a ∈ range 70, ∑ b ∈ range 70, ∑ c ∈ range 70, -2 * XQ c a c b * g1 m a b + ∑ a ∈ range 70, ∑ b ∈ range 70, ∑ c ∈ range 70, -2 * XQ a c b c * g1 m a b + ∑ a ∈ range 70, ∑ b ∈ range 70, ∑ c ∈ range 70, XQ c a b c * g1 m a b + ∑ a ∈ range 70, ∑ b ∈ range 70, ∑ c ∈ range 70, XQ a c c b * g1 m a b + …
  --> Z : … = … + ∑ a ∈ range 70, ∑ b ∈ range 70, ∑ c ∈ range 70, -XC a b * g2 m a c b c
  simp only [mul_sub, mul_sum, mul_left_comm _ (21:ℝ)] at C
  --> C : 0 ≤ ∑ x ∈ range 70, ∑ x_1 ∈ range 70, (21 * (XC x x_1 * g1 m x x_1) - ∑ i ∈ range 70, XC x x_1 * g2 m x i x_1 i)
  rw [Z]; simp only [cS, hS, add_mul, sub_mul, sum_mul]
  simp only [XG, neg_mul, mul_assoc, sum_add_distrib, sum_sub_distrib, sum_neg_distrib, ← mul_sum] at A B Q H C ⊢
  --> B : 0 ≤ (3 * ∑ i ∈ range 70, ∑ i_1 ∈ range 70, ∑ i_2 ∈ range 70, Gr 1 (i * 70 + i_2) (i_1 * 70 + i_2) * g1 m i i_1 + S4 fun p q r s => -(2 * (Gr 1 (p * 70 + q) (r * 70 + s) * g2 m p s r q))) + S4 fun p q r s => -(Gr 1 (p * 70 + q) (r * 70 + s) * g2 m p s q r)
  --> Q : 0 ≤ 4 * ∑ i ∈ range 70, ∑ i_1 ∈ range 70, XQ i i_1 i i_1 + -(2 * ∑ i ∈ range 70, ∑ i_1 ∈ range 70, XQ i i_1 i_1 i) + -(2 * ∑ i ∈ range 70, ∑ i_1 ∈ range 70, ∑ i_2 ∈ range 70, XQ i_2 i i_2 i_1 * g1 m i i_1) + -(2 * ∑ i ∈ range 70, ∑ i_1 ∈ range 70, ∑ i_2 ∈ range 70, XQ i i_2 i_1 i_2 * g1 m i i_1) + … + … + …
  --> H : 0 ≤ 2 * ∑ i ∈ range 70, XH i i - ∑ x ∈ range 70, ∑ x_1 ∈ range 70, XH x x_1 * g1 m x x_1
  --> C : 0 ≤ 21 * ∑ i ∈ range 70, ∑ i_1 ∈ range 70, XC i i_1 * g1 m i i_1 - ∑ x ∈ range 70, ∑ x_1 ∈ range 70, XC x x_1 * ∑ i ∈ range 70, g2 m x i x_1 i
  --> ⊢ (long)
  linarith
end
end

-- Module Two
def Two.Facts : Prop :=
  ((Numerics.«nc») ≤ (150 : ℕ)) ∧
  (∀ «k» : ℕ, «k» < (Numerics.«nr») → ((0 : ℝ) ≤ (Numerics.«ra» «k»))) ∧
  (∀ «k» : ℕ, «k» < (Numerics.«ng») → (((0 : ℝ) ≤ (Numerics.«wa» «k»)) ∧ ((0 : ℝ) ≤ (Numerics.«wc» «k»)))) ∧
  (∀ «i» : ℕ, «i» < (4000 : ℕ) → ((-(0.003 : ℝ)) ≤ … (the rest restates the numerics in Lean)
section
noncomputable section
open QM Finset Real Numerics
set_option maxHeartbeats 400000
attribute [local irreducible] pa pb
lemma trans_E5 (p q r s) : E5 p q r s = tT4 nc gC Cc ker (pk r s) (pk p q) + tT4 nc gC Cc ker (pk p q) (pk r s) := rfl
lemma E5_sw (p q r s) : E5 p q r s = E5 r s p q := add_comm _ _
def RK (x : Space) := ∑ k ∈ range nr, rc k * exp (-ra k * ‖x‖^2)
def WK (x : Space) := 1 / ‖x‖ - softCoulomb (1/√(w0 + w0)) ‖x‖ + 0.003
lemma RK_slow (F : Two.Facts) {E : Type} [NormedAddCommGroup E] [NormedSpace ℝ E] [MeasurableSpace E] [BorelSpace E] {f : E → Space} (h : Measurable f) (k) (hk : k ∈ range nr) : Slow fun x => exp (-ra k * ‖f x‖^2) := by
  have := F.2.1 k (mem_range.1 hk)
  --> this : 0 ≤ ra k
  refine Slow.of_bounded (by fun_prop) 1 fun x => ?_
  --> x : E  ⊢ |rexp (-ra k * ‖f x‖ ^ 2)| ≤ 1
  simp; /-> ⊢ 0 ≤ ra k * ‖f x‖ ^ 2 -/ positivity
lemma RK_slow' (F : Two.Facts) {E : Type} [NormedAddCommGroup E] [NormedSpace ℝ E] [MeasurableSpace E] [BorelSpace E] {f : E → Space} (h : Measurable f) : Slow fun x => RK (f x) := by
  unfold RK; apply Slow.sum; intro k hk; have := RK_slow F h k hk; /-> k : ℕ;  hk : k ∈ range nr;  this : Slow fun x => rexp (-ra k * ‖f x‖ ^ 2)  ⊢ Slow fun x => rc k * rexp (-ra k * ‖f x‖ ^ 2) -/ exact Slow.mul (by fun_prop) this
lemma RK_int (F : Two.Facts) (a : Ga) (c) : ∫ x, RK (x - pt c) * a.f x = ker (a.c 3) (d2 a.c c) := by
  simp only [RK, sum_mul, mul_assoc]
  --> ⊢ ∫ (x : Space), ∑ x_1 ∈ range nr, rc x_1 * (rexp (-ra x_1 * ‖x - pt c‖ ^ 2) * a.f x) = ker (a.c 3) (d2 a.c c)
  rw [integral_finsetSum _ fun k hk => (Rapid.slow_mul a.rapid (RK_slow F (by fun_prop) k hk)).integrable.const_mul _]
  --> ⊢ ∑ i ∈ range nr, ∫ (a_1 : Space), rc i * (rexp (-ra i * ‖a_1 - pt c‖ ^ 2) * a.f a_1) = ker (a.c 3) (d2 a.c c)
  refine sum_congr rfl fun k hk => ?_; have p := F.2.1 k (mem_range.1 hk); have := a.pos
  --> k : ℕ;  hk : k ∈ range nr;  p : 0 ≤ ra k;  this : 0 < a.c 3
  --> ⊢ ∫ (a_1 : Space), rc k * (rexp (-ra k * ‖a_1 - pt c‖ ^ 2) * a.f a_1) = r1 (1 + ra k * a.c 3) (rc k) (rn k * d2 a.c c)
  simp only [Ga.her, mul_left_comm _ (o0 _ _), integral_const_mul]
  --> ⊢ o0 (a.c 3) 0 * (rc k * ∫ (a_1 : Space), rexp (-ra k * ‖a_1 - pt c‖ ^ 2) * hermiteGauss (1 / a.c 3) 0 (pt a.c - a_1)) = …
  rw [hermiteGauss_gaussian (by positivity) p, hermiteGauss_zero, r1, rn, d2_eq]
  --> ⊢ o0 (a.c 3) 0 * (rc k * (√(π / (1 / a.c 3 + ra k)) ^ 3 * rexp (-(1 / a.c 3 * ra k / (1 / a.c 3 + ra k)) * ‖pt a.c - pt c‖ ^ 2))) = rc k * rexp (-ra k * ‖pt a.c - pt c‖ ^ 2 / (1 + ra k * a.c 3)) / ((1 + ra k * a.c 3) * √(1 + ra k * a.c 3))
  have e : o0 (a.c 3) 0 * √(π / (1 / a.c 3 + ra k))^3 = 1 / ((1 + ra k * a.c 3) * √(1 + ra k * a.c 3)) := by sqeq
  rw [div_eq_mul_one_div (rc k * _), ← e, show -(1 / a.c 3 * ra k / (1 / a.c 3 + ra k)) * ‖pt a.c - pt c‖^2 = -ra k * ‖pt a.c - pt c‖^2 / (1 + ra k * a.c 3) by field_simp]; /-> ⊢ o0 (a.c 3) 0 * (rc k * (√(π / (1 / a.c 3 + ra k)) ^ 3 * …)) = rc k * rexp (-ra k * ‖pt a.c - pt c‖ ^ 2 / (1 + ra k * a.c 3)) * (o0 (a.c 3) 0 * √(π / (1 / a.c 3 + ra k)) ^ 3) -/ ring
lemma min_bg (c) {a} (h : 0 ≤ a) : Minorant (mesh 0) 7 (fun x => c * exp (-a * x ^ 2)) (bg c a) := by
  unfold bg; split_ifs with e
  --> e : a = 0  ⊢ Minorant (mesh 0) 7 (fun x => c * rexp (-a * x ^ 2)) fun r t k => if k = 0 then c else 0
  · intro r R x _ _ _ _ _; /-> r R x : ℝ;  a✝⁴ : 0 ≤ mesh 0;  a✝³ : mesh 0 ≤ r;  a✝² : 0 < x;  a✝¹ : r ≤ x;  a✝ : r < R → x ≤ R  ⊢ ∑ k ∈ range (7 + 1), (fun r t k => if k = 0 then c else 0) r R k * (if r < R then (x ^ 2 - r ^ 2) / (R ^ 2 - r ^ 2) else 0) ^ k ≤ (fun x => c * rexp (-a * x ^ 2)) x -/ simp [e, sum_range_succ]
  --> e : ¬a = 0
  --> ⊢ Minorant (mesh 0) 7 (fun x => c * rexp (-a * x ^ 2)) fun r t k => qm_below_gaussian c a 7 r t k
  · exact minorant_gaussian c h
lemma RW (F : Two.Facts) {x : Space} (h : x ≠ 0) (f u : ℝ) : 2 * (f * u) - RK x * f^2 ≤ WK x * u^2 := by
  obtain ⟨-, a, b, c, d, -⟩ := F
  --> a : ∀ k < nr, 0 ≤ ra k;  b : ∀ k < ng, 0 ≤ wa k ∧ 0 ≤ wc k
  --> c : ∀ i < 4000, -3e-3 ≤ wp1 (mesh i) (mesh (i + 1)) 0 + ∑ k ∈ range 7, min 0 (wp1 (mesh i) (mesh (i + 1)) (k + 1))
  --> d : ∀ i < 4000, 1 ≤ wp2 (mesh i) (mesh (i + 1)) 0 + ∑ k ∈ range 7, min 0 (wp2 (mesh i) (mesh (i + 1)) (k + 1))
  have r := norm_pos_iff.2 h
  --> r : 0 < ‖x‖
  have A := min_le' (((minorant_poles 0 1 (by simp)).add (minorant_soft (-1) (1/√(w0+w0)))).add (.sum fun j hj => minorant_gaussian (-wc j) (b j hj).1)) c r
  --> A : -3e-3 ≤ 0 / ‖x‖ ^ 2 + 1 / ‖x‖ + -1 * softCoulomb (1 / √(w0 + w0)) ‖x‖ + ∑ j ∈ range ng, -wc j * rexp (-wa j * ‖x‖ ^ 2)
  have B := min_le' (.sum fun j hj => .sum fun l hl => min_bg (wc j * rc l) (add_nonneg (b j hj).1 (a l hl))) d r
  --> B : 1 ≤ ∑ j ∈ range ng, ∑ j_1 ∈ range nr, wc j * rc j_1 * rexp (-(wa j + ra j_1) * ‖x‖ ^ 2)
  obtain ⟨w, e⟩ : ∃ w, w = ∑ j ∈ range ng, wc j * exp (-wa j * ‖x‖^2) := ⟨_, rfl⟩
  have p : 0 ≤ w := e ▸ sum_nonneg fun j hj => mul_nonneg (b j (mem_range.1 hj)).2 (exp_pos _).le
  have l : w ≤ WK x := by simp only [neg_mul (wc _), sum_neg_distrib, zero_div] at A; unfold WK; /-> A : -3e-3 ≤ 0 + 1 / ‖x‖ + … + -∑ x_1 ∈ range ng, wc x_1 * rexp (-wa x_1 * ‖x‖ ^ 2)  ⊢ w ≤ 1 / ‖x‖ - softCoulomb (1 / √(w0 + w0)) ‖x‖ + 3e-3 -/ linarith
  have k : 1 ≤ w * RK x := B.trans_eq (by simp only [e, RK, sum_mul_sum, neg_add, add_mul, exp_add]; /-> ⊢ ∑ x_1 ∈ range ng, ∑ x_2 ∈ range nr, wc x_1 * rc x_2 * (rexp (-wa x_1 * ‖x‖ ^ 2) * rexp (-ra x_2 * ‖x‖ ^ 2)) = ∑ i ∈ range ng, ∑ j ∈ range nr, wc i * rexp (-wa i * ‖x‖ ^ 2) * (rc j * rexp (-ra j * ‖x‖ ^ 2)) -/ sring)
  have q : 0 < w := p.lt_of_ne (by rintro rfl; /-> e : 0 = ∑ j ∈ range ng, wc j * rexp (-wa j * ‖x‖ ^ 2);  p : 0 ≤ 0;  l : 0 ≤ WK x;  k : 1 ≤ 0 * RK x  ⊢ False -/ linarith)
  refine le_trans (le_of_mul_le_mul_left ?_ q) (mul_le_mul_of_nonneg_right l (sq_nonneg u))
  --> ⊢ w * (2 * (f * u) - RK x * f ^ 2) ≤ w * (w * u ^ 2)
  nlinarith [sq_nonneg (w * u - f), mul_le_mul_of_nonneg_right k (sq_nonneg f)]
def pr (p q : ℕ) (y : Config 2) := chi p (y 0) * chi q (y 1)
@[fun_prop] lemma pr_rapid (p q) : Rapid (pr p q) := by unfold pr; /-> ⊢ Rapid fun y => chi p (y 0) * chi q (y 1) -/ fun_prop
lemma pr_int (B : Base.Facts) (F : Two.Facts) {p q r s} (hp : p < 150) (hq : q < 150) (hr : r < 150) (hs : s < 150) : ∫ y : Config 2, RK (y 0 - y 1) * (pr p q y * pr r s y) = E5 p r q s := by
  rw [(integral_two_particles (Rapid.slow_mul (by fun_prop) (RK_slow' F (by fun_prop))).integrable).1, trans_E5, ← eri_eq nc gC Cc ker B F.1 (K := RK) (RK_slow' F measurable_id).weight (RK_int F) hp hr hq hs]
  --> ⊢ ∫ (y : Space) (z : Space), RK (![y, z] 0 - ![y, z] 1) * (pr p q ![y, z] * pr r s ![y, z]) = ∫ (x : Space) (y : Space), cmb nc gC (Cc p) x * cmb nc gC (Cc r) x * (cmb nc gC (Cc q) y * cmb nc gC (Cc s) y) * RK (x - y)
  congr 1; ext x; congr 1; ext y; simp [pr]; /-> x y : Space  ⊢ RK (x - y) * (chi p x * chi q y * (chi r x * chi s y)) = … -/ ring
lemma tri70 : tri 70 = 2485 := by
  have t (n : ℕ) : 2 * tri n = n * (n+1) := by induction n with | zero => rw [tri]; simp | succ n ih => rw [tri_succ]; /-> ih : 2 * tri n = n * (n + 1)  ⊢ 2 * (tri n + (n + 1)) = (n + 1) * (n + 1 + 1) -/ linarith
  have := t 70; /-> this : 2 * tri 70 = 70 * (70 + 1) -/ omega
lemma pab_lt (B : Base.Facts) {u} (h : u < 2485) : pa u < 150 ∧ pb u < 150 := by
  have t (n : ℕ) (hn : n ≤ 150) (h : u < tri n) : pa u < 150 ∧ pb u < 150 := by
    induction n with
    --> hn : 0 ≤ 150;  h : u < tri 0
    | zero => rw [tri] at h; /-> h : u < if 0 = 0 then 0 else tri (0 - 1) + 0 -/ simp at h
    | succ n ih =>
      --> ih : n ≤ 150 → u < tri n → pa u < 150 ∧ pb u < 150;  hn : n + 1 ≤ 150;  h : u < tri (n + 1)
      rw [tri_succ] at h; rcases lt_or_ge u (tri n) with l | l; /-> h : u < tri n + (n + 1);  l : u < tri n -/ exact ih (by omega) l
      --> h : u < tri n + (n + 1);  l : tri n ≤ u
      obtain ⟨j, rfl⟩ := Nat.exists_eq_add_of_le l; have := pab B (j := j) hn (by omega); /-> j : ℕ;  h✝ : tri n + j < 2485;  ih : n ≤ 150 → tri n + j < tri n → pa (tri n + j) < 150 ∧ pb (tri n + j) < 150;  h : tri n + j < tri n + (n + 1);  l : tri n ≤ tri n + j;  this : pa (tri n + j) = n ∧ pb (tri n + j) = j  ⊢ pa (tri n + j) < 150 ∧ pb (tri n + j) < 150 -/ omega
  exact t 70 (by simp) (tri70 ▸ h)
lemma dot_off (n) (a b : ℕ → ℝ) (o p s t : ℝ) : ∑ k ∈ range n, (a k - o) / s * ((b k - p) / t) = (∑ k ∈ range n, a k * b k - p * ∑ k ∈ range n, a k - o * ∑ k ∈ range n, b k + n * o * p) / s / t := by
  induction n with
  --> ⊢ ∑ k ∈ range 0, (a k - o) / s * ((b k - p) / t) = (∑ k ∈ range 0, a k * b k - p * ∑ k ∈ range 0, a k - o * ∑ k ∈ range 0, b k + ↑0 * o * p) / s / t
  | zero => simp
  --> ih : ∑ k ∈ range n, (a k - o) / s * ((b k - p) / t) = (∑ k ∈ range n, a k * b k - p * ∑ k ∈ range n, a k - o * ∑ k ∈ range n, b k + ↑n * o * p) / s / t
  --> ⊢ ∑ k ∈ range (n + 1), (a k - o) / s * ((b k - p) / t) = (∑ k ∈ range (n + 1), a k * b k - p * ∑ k ∈ range (n + 1), a k - o * ∑ k ∈ range (n + 1), b k + ↑(n + 1) * o * p) / s / t
  | succ n ih => simp only [sum_range_succ, ih]; push_cast; /-> ⊢ (∑ k ∈ range n, a k * b k - p * ∑ k ∈ range n, a k - o * ∑ k ∈ range n, b k + ↑n * o * p) / s / t + (a n - o) / s * ((b n - p) / t) = (∑ k ∈ range n, a k * b k + a n * b n - p * (∑ k ∈ range n, a k + a n) - o * (∑ k ∈ range n, b k + b n) + (↑n + 1) * o * p) / s / t -/ ring
lemma blockY (F : Two.Facts) {e} (he : e < 2) (b : ℕ → ℝ) : ∃ x : ℕ → ℝ, quad 2485 (Yb e) b ≤ 2 * ∑ i ∈ range 2485, x i * b i - quad 2485 (Rb e) x := by
  simp only [Two.Facts, and_true] at F
  obtain ⟨-, -, -, -, -, p, f1, f2, f3⟩ := F
  --> p : ∀ u < 2485, ∀ e < 2, ∀ v < 2485, 0 < Pn e u v
  --> f1 : ∀ e < 2, psd 2485 fun u v => Ar e u v - Rb e u v
  --> f2 : ∀ e < 2, psd 2485 fun u v => Br e u v - Yb e u v
  --> f3 : ∀ e < 2, psd 2485 fun u v => (Ar e u v - if v ≤ u then tw u v (Tr e u v) else 0) - if u = v then 1e-9 else 0
  have sB (i j) : Br e i j = Br e j i := by simp only [Br, Bn, max_comm, min_comm]
  have P (u) (hu : u < 2485) (v) (hv : v < 2485) : ∑ k ∈ range 2485, Ar e u k * Br e v k = (Pn e u v - 2^50) / 2^40 := by
    have := p u hu e he v hv; unfold Pn at this ⊢; rw [Nat.cast_sub (Nat.lt_of_sub_pos this).le]; unfold Ar Br As Bs; rw [dot_off]; push_cast; ring
  let T (u v) := ∑ i ∈ range 2485, Ar e u i * ∑ j ∈ range 2485, Ar e v j * Br e i j
  have sT (u v) : T u v = T v u := by simp only [T, mul_sum]; rw [sum_comm]; refine sum_congr rfl fun _ _ => sum_congr rfl fun _ _ => ?_; rw [sB]; /-> x✝² : x✝³ ∈ range 2485;  x✝ : x✝¹ ∈ range 2485  ⊢ Ar e u x✝¹ * (Ar e v x✝³ * Br e x✝³ x✝¹) = Ar e v x✝³ * (Ar e u x✝¹ * Br e x✝³ x✝¹) -/ ring
  have eT (u) (hu : u < 2485) (v) : Tr e u v = T u v := by
    rw [sT]; simp only [T]; rw [sum_congr rfl fun i hi => by rw [P u hu i (mem_range.1 hi), mul_comm]]
    --> ⊢ Tr e u v = ∑ i ∈ range 2485, (↑(Pn e u i) - 2 ^ 50) / 2 ^ 40 * Ar e v i
    have : ∑ k ∈ range 2485, (Pn e u k : ℝ) * An e v k = ((33554432 * ∑ k ∈ range 2485, Pn e u k / 33554432 * An e v k + ∑ k ∈ range 2485, Pn e u k % 33554432 * An e v k : ℕ) : ℝ) := by
      simp only [mul_sum, ← sum_add_distrib, ← mul_assoc, ← add_mul, Nat.div_add_mod, Nat.cast_sum, Nat.cast_mul]
    unfold Ar; rw [dot_off, this]; unfold Tr Ps As; push_cast; ring
  obtain ⟨x, hx⟩ := ryr (n := 2485) (R := Ar e) (Y := Br e) (ε := 0.000000001) (by norm_num) (fun x => by
    --> x : ℕ → ℝ
    --> ⊢ quad 2485 (Br e) (lin 2485 (Ar e) x) + ∑ i ∈ range 2485, 1e-9 * x i ^ 2 ≤ quad 2485 (Ar e) x
    have := quad_nonneg (psd_congr (f3 e he) fun i hi j _ => by rw [eT i hi, tw]) x
    --> this : 0 ≤ quad 2485 (fun i j => (Ar e i j - if j ≤ i then if i = j then T i j else 2 * T i j else 0) - if i = j then 1e-9 else 0) x
    rw [quad_sub, quad_sub, quad_diagonal, quad_tri sT] at this; simp only [T] at this; rw [quad_lin] at this; linarith) b
  --> x : ℕ → ℝ;  hx : quad 2485 (Br e) b ≤ 2 * ∑ i ∈ range 2485, x i * b i - quad 2485 (Ar e) x
  exact ⟨x, by linarith [quad_le (f1 e he) x, quad_le (f2 e he) b]⟩
lemma WK_w : Weight fun y : Config 2 => WK (y 0 - y 1) := by unfold WK; /-> ⊢ Weight fun y => 1 / ‖y 0 - y 1‖ - softCoulomb (1 / √(w0 + w0)) ‖y 0 - y 1‖ + 3e-3 -/ fun_prop
lemma two_body (B : Base.Facts) (F : Two.Facts) {u : Config 2 → ℝ} (h : Test u) : S4 (fun p q r s => Y2 p q r s * ((∫ y, pr p q y * u y) * ∫ y, pr r s y * u y)) ≤ ∫ y, WK (y 0 - y 1) * u y ^ 2 := by
  obtain ⟨b, hb⟩ : ∃ b : ℕ → ℕ → ℝ, ∀ p q, ∫ y, pr p q y * u y = b p q := ⟨_, fun _ _ => rfl⟩
  let β (e i) := (b (pa i) (pb i) + ep e * b (pb i) (pa i)) / 2
  have e0 : ep 0 = 1 := by simp [ep]
  have e1 : ep 1 = -1 := by simp [ep]
  obtain ⟨x, hx⟩ := blockY F two_pos (β 0); obtain ⟨z, hz⟩ := blockY F one_lt_two (β 1)
  --> x : ℕ → ℝ;  hx : quad 2485 (Yb 0) (β 0) ≤ 2 * ∑ i ∈ range 2485, x i * β 0 i - quad 2485 (Rb 0) x
  --> z : ℕ → ℝ;  hz : quad 2485 (Yb 1) (β 1) ≤ 2 * ∑ i ∈ range 2485, z i * β 1 i - quad 2485 (Rb 1) z
  have pk (f : ℕ → ℕ → ℝ) : ∑ p ∈ range 70, ∑ q ∈ range 70, f p q = ∑ i ∈ range 2485, hf (pa i) (pb i) * (f (pa i) (pb i) + f (pb i) (pa i)) := by
    rw [sum_half, ← sum_pack B (by simp), tri70]
  have a : S4 (fun p q r s => Y2 p q r s * (b p q * b r s)) = quad 2485 (Yb 0) (β 0) + quad 2485 (Yb 1) (β 1) := by
    rw [S4, pk]; simp only [quad, ← sum_add_distrib (s := range 2485)]; refine sum_congr rfl fun i _ => ?_
    --> i : ℕ;  x✝ : i ∈ range 2485
    --> ⊢ hf (pa i) (pb i) * (∑ r ∈ range 70, ∑ s ∈ range 70, Y2 (pa i) (pb i) r s * (b (pa i) (pb i) * b r s) + ∑ r ∈ range 70, ∑ s ∈ range 70, Y2 (pb i) (pa i) r s * (b (pb i) (pa i) * b r s)) = ∑ x ∈ range 2485, (β 0 i * Yb 0 i x * β 0 x + β 1 i * Yb 1 i x * β 1 x)
    rw [pk, pk, ← sum_add_distrib, mul_sum]; refine sum_congr rfl fun j _ => ?_
    --> j : ℕ;  x✝ : j ∈ range 2485
    --> ⊢ hf (pa i) (pb i) * (hf (pa j) (pb j) * (Y2 (pa i) (pb i) (pa j) (pb j) * (b (pa i) (pb i) * b (pa j) (pb j)) + Y2 (pa i) (pb i) (pb j) (pa j) * (b (pa i) (pb i) * b (pb j) (pa j))) + hf (pa j) (pb j) * (Y2 (pb i) (pa i) (pa j) (pb j) * (b (pb i) (pa i) * b (pa j) (pb j)) + Y2 (pb i) (pa i) (pb j) (pa j) * (b (pb i) (pa i) * b (pb j) (pa j)))) = β 0 i * Yb 0 i j * β 0 j + β 1 i * Yb 1 i j * β 1 j
    simp only [Yb, Yd, Y2, hw_eq, β, e0, e1, if_true, one_ne_zero, if_false]; ring
  obtain ⟨f, ef⟩ : ∃ f : ℕ → Config 2 → ℝ, f = fun i y => (x i + z i) / 2 * pr (pa i) (pb i) y + (x i - z i) / 2 * pr (pb i) (pa i) y := ⟨_, rfl⟩
  have rf (i) : Rapid (f i) := by rw [ef]; /-> ⊢ Rapid ((fun i y => (x i + z i) / 2 * pr (pa i) (pb i) y + (x i - z i) / 2 * pr (pb i) (pa i) y) i) -/ fun_prop
  obtain ⟨R, eR⟩ : ∃ R : Config 2 → ℝ, R = fun y => RK (y 0 - y 1) := ⟨_, rfl⟩
  have sR : Slow R := eR ▸ RK_slow' F (by fun_prop)
  have I : ∫ y, 2 * ((∑ i ∈ range 2485, f i y) * u y) - R y * (∑ i ∈ range 2485, f i y)^2 ≤ ∫ y, WK (y 0 - y 1) * u y ^ 2 :=
    integral_mono_ae (by fun_prop) (by unfold WK; fun_prop) (ae_distinct.mono fun y hy => by rw [eR]; /-> y : Config 2;  hy : ∀ (i j : Fin 2), i ≠ j → y i ≠ y j  ⊢ (fun y => 2 * ((∑ i ∈ range 2485, f i y) * u y) - (fun y => RK (y 0 - y 1)) y * (∑ i ∈ range 2485, f i y) ^ 2) y ≤ (fun y => WK (y 0 - y 1) * u y ^ 2) y -/ exact RW F (sub_ne_zero.2 (hy 0 1 (by simp))) _ _)
  have l (i) : ∫ y, f i y * u y = x i * β 0 i + z i * β 1 i := by simp only [ef, add_mul, mul_assoc]; isplit; simp only [hb, β, e0, e1]; /-> ⊢ (x i + z i) / 2 * b (pa i) (pb i) + (x i - z i) / 2 * b (pb i) (pa i) = x i * ((b (pa i) (pb i) + 1 * b (pb i) (pa i)) / 2) + z i * ((b (pa i) (pb i) + -1 * b (pb i) (pa i)) / 2) -/ ring
  have q : ∑ i ∈ range 2485, ∑ j ∈ range 2485, ∫ y, R y * (f i y * f j y) = quad 2485 (Rb 0) x + quad 2485 (Rb 1) z := by
    simp only [quad, ← sum_add_distrib]; refine sum_congr rfl fun i hi => sum_congr rfl fun j hj => ?_
    --> i : ℕ;  hi : i ∈ range 2485;  j : ℕ;  hj : j ∈ range 2485
    --> ⊢ ∫ (y : Config 2), R y * (f i y * f j y) = x i * Rb 0 i j * x j + z i * Rb 1 i j * z j
    obtain ⟨_, _⟩ := pab_lt B (mem_range.1 hi); obtain ⟨_, _⟩ := pab_lt B (mem_range.1 hj)
    --> left✝¹ : pa i < 150;  right✝¹ : pb i < 150;  left✝ : pa j < 150;  right✝ : pb j < 150
    have e (r a b c d p q s t : ℝ) : r * ((a * p + b * q) * (c * s + d * t)) = a * c * (r * (p * s)) + a * d * (r * (p * t)) + b * c * (r * (q * s)) + b * d * (r * (q * t)) := by ring
    simp only [ef, e]; isplit; simp (disch := assumption) only [eR, pr_int B F]
    --> ⊢ (x i + z i) / 2 * ((x j + z j) / 2) * E5 (pa i) (pa j) (pb i) (pb j) + (x i + z i) / 2 * ((x j - z j) / 2) * E5 (pa i) (pb j) (pb i) (pa j) + (x i - z i) / 2 * ((x j + z j) / 2) * E5 (pb i) (pa j) (pa i) (pb j) + (x i - z i) / 2 * ((x j - z j) / 2) * E5 (pb i) (pb j) (pa i) (pa j) = …
    rw [E5_sw (pb i) (pa j), E5_sw (pb i) (pb j)]; simp only [Rb, e0, e1]; /-> ⊢ … + (x i - z i) / 2 * ((x j + z j) / 2) * E5 (pa i) (pb j) (pb i) (pa j) + (x i - z i) / 2 * ((x j - z j) / 2) * E5 (pa i) (pa j) (pb i) (pb j) = x i * ((E5 (pa i) (pa j) (pb i) (pb j) + 1 * E5 (pa i) (pb j) (pb i) (pa j)) / 2) * x j + z i * ((E5 (pa i) (pa j) (pb i) (pb j) + -1 * E5 (pa i) (pb j) (pb i) (pa j)) / 2) * z j -/ ring
  simp only [sq (Finset.sum _ _), sum_mul_sum] at I; simp only [sum_mul, mul_sum _ _ (R _)] at I; isplit at I
  --> I : (2 * ∑ i ∈ range 2485, ∫ (a : Config 2), f i a * u a) - ∑ x ∈ range 2485, ∑ i ∈ range 2485, ∫ (a : Config 2), R a * (f x a * f i a) ≤ …
  simp only [q, l, sum_add_distrib] at I; simp only [hb]; /-> I : 2 * (∑ x_1 ∈ range 2485, x x_1 * β 0 x_1 + ∑ x ∈ range 2485, z x * β 1 x) - (quad 2485 (Rb 0) x + quad 2485 (Rb 1) z) ≤ …  ⊢ (S4 fun p q r s => Y2 p q r s * (b p q * b r s)) ≤ ∫ (y : Config 2), WK (y 0 - y 1) * u y ^ 2 -/ linarith
end
end

-- Module Low
def Low.Facts : Prop :=
  (Numerics.psd (140 : ℕ) fun «p» «q» : ℕ => ((Numerics.«dl» «p» «q») - ((Numerics.«dl» («p» % (2 : ℕ)) («q» % (2 : ℕ))) * (∑ «i» ∈ Finset.range (Numerics.«nc»), ((Numerics.«Cc» («p» / (2 : ℕ)) «i») * (Numerics.«Sc1» («q» / (2 : ℕ)) «i»)))))) ∧
  (Numerics.psd (70 : ℕ) fun «p» «q» : ℕ => ((Numerics.«hh» «p» «q») - (Numerics.«hS» «p» «q»))) ∧
  True
section
noncomputable section
open QM Finset Real Numerics
set_option maxHeartbeats 400000
lemma pot_ge : ∀ x : Config 22, ∑ i, (0.142 - VV (x i)) + ∑ i, ∑ j ∈ Iio i, WK (x i - x j) + (elow + cS) ≤ coulomb nuclei x + nuclearRepulsion nuclei := by
  intro x
  --> x : Config 22
  have o := onsager_clouds x (w := fun _ => w0) (fun _ => w0_pos) (range 5 ×ˢ range 2) (fun a => qq a.1 a.2) (fun a => pt (nX a.1)) (v := fun a => wv a.2) (fun _ _ => wv_pos _)
  --> o : ∑ i, (∑ a ∈ range 5 ×ˢ range 2, qq a.1 a.2 * softCoulomb (1 / √(w0 + wv a.2)) ‖x i - pt (nX a.1)‖ - 1 / √(2 * π * w0)) - (∑ a ∈ range 5 ×ˢ range 2, ∑ b ∈ range 5 ×ˢ range 2, qq a.1 a.2 * softCoulomb (1 / √(wv a.2 + wv b.2)) ‖pt (nX a.1) - pt (nX b.1)‖ * qq b.1 b.2) / 2 ≤ ∑ i, ∑ j < i, softCoulomb (1 / √(w0 + w0)) ‖x i - x j‖
  have e : eref = ∑ a ∈ range 5, ∑ k ∈ range 2, ∑ b ∈ range 5, ∑ l ∈ range 2, qq a k * cf (wv k + wv l) (d2 (nX a) (nX b)) * qq b l := rfl
  have c : ∑ i : Fin 22, ∑ j ∈ Iio i, (0.003 : ℝ) = 231 * 0.003 := by simp only [sum_const, Fin.card_Iio, ← sum_smul]; rw [show ∑ i : Fin 22, (i : ℕ) = 231 by decide]; /-> ⊢ 231 • 3e-3 = 231 * 3e-3 -/ simp
  simp only [elow, e, cf_eq, sf, coulomb, nuc_sum, enuc_eq, VV, VA, WK, sum_add_distrib, sum_sub_distrib, sum_product, c] at o ⊢
  --> o : ∑ x_1, ∑ x_2 ∈ range 5, ∑ x_3 ∈ range 2, qq x_2 x_3 * softCoulomb (1 / √(w0 + wv x_3)) ‖x x_1 - pt (nX x_2)‖ - ∑ x, 1 / √(2 * π * w0) - (∑ x ∈ range 5, ∑ x_1 ∈ range 2, ∑ x_2 ∈ range 5, ∑ x_3 ∈ range 2, qq x x_1 * softCoulomb (1 / √(wv x_1 + wv x_3)) ‖pt (nX x) - pt (nX x_2)‖ * qq x_2 x_3) / 2 ≤ …
  --> ⊢ (long)
  simp only [sum_const, card_univ, Fintype.card_fin, nsmul_eq_mul] at o ⊢; push_cast at o ⊢; /-> o : … - 22 * (1 / √(2 * π * w0)) - … ≤ …  ⊢ (long) -/ linarith
lemma lower (B : Base.Facts) (M : Mul.Facts) (C : Cell.Facts) (O : One.Facts) (S : Sos.Facts) (T : Two.Facts) (L : Low.Facts) : elow ≤ quantity := by
  simp only [Low.Facts, and_true] at L
  --> L : (psd 140 fun p q => dl p q - dl (p % 2) (q % 2) * ∑ i ∈ range nc, Cc (p / 2) i * Sc1 (q / 2) i) ∧ psd 70 fun p q => hh p q - hS p q
  refine (regular_molecule ..).le_groundEnergy_iff_states.2 fun ψ ⟨s, c, P, n⟩ => ?_
  --> ψ : (Fin 22 → Space) → ℝ;  x✝ : (molecule 22 11 nuclei).IsState ψ;  s : ContDiff ℝ (↑⊤) ψ
  --> c : HasCompactSupport ψ;  P : (molecule 22 11 nuclei).Allowed ψ
  --> n : ∫ (x : Fin 22 → Space), ψ x ^ 2 = 1  ⊢ elow ≤ (molecule 22 11 nuclei).energy ψ
  have t : Test ψ := ⟨s, c⟩
  obtain ⟨m, m1, m2⟩ := exists_spinOrbitals (N := 22) (up := 11) (n := 140) (· % 2) (f := fun p => chi (p / 2)) (by simp) P t.rapid n (fun _ _ => cmb_rapid ..) (psd_congr L.1 fun i _ j _ => by rw [cmb_ov, dl_eq, dl_eq]; /-> i : ℕ;  x✝¹ : i < 140;  j : ℕ;  x✝ : j < 140  ⊢ (if i = j then 1 else 0) - (if i % 2 = j % 2 then 1 else 0) * ∑ i_1 ∈ range nc, Cc (i / 2) i_1 * Sc1 (j / 2) i_1 = SpinOrbitals.δ i j - SpinOrbitals.δ (i % 2) (j % 2) * ∑ i_1 ∈ range nc, Cc (i / 2) i_1 * ∑ j_1 ∈ range nc, Cc (j / 2) j_1 * ovl (gC i_1).c (gC j_1).c -/ rfl)
  --> m : SpinOrbitals (fun x => x % 2) (spinCount 22 11)
  --> m1 : ∀ p < 140, ∀ q < 140, p % 2 = q % 2 → m.γ p q = spinRdm₁ 11 ψ (p % 2) (chi (p / 2)) (chi (q / 2))
  --> m2 : ∀ p < 140, ∀ q < 140, ∀ r < 140, ∀ s < 140, p % 2 = r % 2 → q % 2 = s % 2 → m.Γ p q r s = spinRdm₂ 11 ψ (p % 2) (q % 2) (chi (p / 2)) (chi (q / 2)) (chi (r / 2)) (chi (s / 2))
  have k {p a} (hp : p < 70) (ha : a < 2) : so p a < 140 ∧ so p a % 2 = a ∧ so p a / 2 = p := by unfold so; /-> ⊢ 2 * p + a < 140 ∧ (2 * p + a) % 2 = a ∧ (2 * p + a) / 2 = p -/ omega
  have A (a) (ha : a < 2) : ∑ p ∈ range 70, ∑ q ∈ range 70, hS p q * m.γ (so p a) (so q a) ≤ ∑ i with spin 11 i = a, ((∫ x, gradSqOf i ψ x) / 2 + ∫ x, (0.142 - VV (x i)) * ψ x ^ 2) := by
    refine le_trans (le_of_eq ?_) (lift_spin (up := 11) (e := 0) (t := range 70) (M := fun p q => -hS p q) (f := chi) (v := fun x => 0.142 - VV x) a (by simp) t (by fun_prop) (fun _ _ => cmb_rapid ..) fun u hu => ?_)
    --> ⊢ … = (↑(spinCount 22 11 a) * 0 * ∫ (x : Config 22), ψ x ^ 2) - ∑ a_1 ∈ range 70, ∑ b ∈ range 70, -hS a_1 b * spinRdm₁ 11 ψ a (chi a_1) (chi b)
    · simp only [mul_zero, zero_mul, neg_mul, sum_neg_distrib, zero_sub, neg_neg]; refine sum_congr rfl fun p hp => sum_congr rfl fun q hq => ?_
      --> p : ℕ;  hp : p ∈ range 70;  q : ℕ;  hq : q ∈ range 70
      --> ⊢ hS p q * m.γ (so p a) (so q a) = hS p q * spinRdm₁ 11 ψ a (chi p) (chi q)
      have x := k (mem_range.1 hp) ha; have y := k (mem_range.1 hq) ha
      --> x : so p a < 140 ∧ so p a % 2 = a ∧ so p a / 2 = p
      --> y : so q a < 140 ∧ so q a % 2 = a ∧ so q a / 2 = q
      rw [m1 _ x.1 _ y.1 (by omega)]; /-> ⊢ hS p q * spinRdm₁ 11 ψ (so p a % 2) (chi (so p a / 2)) (chi (so q a / 2)) = … -/ simp only [x, y]
    --> u : Space → ℝ;  hu : Test u
    --> ⊢ 0 * ∫ (y : Space), u y ^ 2 ≤ form₁ (fun x => 0.142 - VV x) u u + ∑ a ∈ range 70, ∑ b ∈ range 70, -hS a b * ((∫ (y : Space), chi a y * u y) * ∫ (y : Space), chi b y * u y)
    · have := (quad_le L.2 _).trans (one_body M C O hu.trial)
      --> this : (quad 70 hS fun p => ∫ (x : Space), chi p x * u x) ≤ form₁ (fun x => 0.142 - VV x) u u
      simp only [quad, mul_comm (integral _ _) (hS _ _), mul_assoc] at this; simp only [neg_mul, sum_neg_distrib]; /-> this : ∑ x ∈ range 70, ∑ x_1 ∈ range 70, hS x x_1 * ((∫ (x_2 : Space), chi x x_2 * u x_2) * ∫ (x : Space), chi x_1 x * u x) ≤ form₁ (fun x => 0.142 - VV x) u u  ⊢ 0 * ∫ (y : Space), u y ^ 2 ≤ form₁ (fun x => 0.142 - VV x) u u + -∑ x ∈ range 70, ∑ x_1 ∈ range 70, hS x x_1 * ((∫ (y : Space), chi x y * u y) * ∫ (y : Space), chi x_1 y * u y) -/ linarith
  have D (a b) (ha : a < 2) (hb : b < 2) : S4 (fun p q r s => Y2 p q r s * m.Γ (so p a) (so q b) (so r a) (so s b)) ≤ ∑ i with spin 11 i = a, ∑ j with spin 11 j = b ∧ j ≠ i, ∫ x, WK (x i - x j) * ψ x ^ 2 := by
    refine le_trans (le_of_eq ?_) (lift_pairs (up := 11) (I := range 70 ×ˢ range 70) (M := fun x y => Y2 x.1 x.2 y.1 y.2) (f := fun x => chi x.1) (g := fun x => chi x.2) a b P t WK_w (fun _ _ => ⟨cmb_rapid .., cmb_rapid ..⟩) fun u hu _ => ?_)
    --> ⊢ … = ∑ a_1 ∈ range 70 ×ˢ range 70, ∑ b_1 ∈ range 70 ×ˢ range 70, Y2 a_1.1 a_1.2 b_1.1 b_1.2 * spinRdm₂ 11 ψ a b (chi a_1.1) (chi a_1.2) (chi b_1.1) (chi b_1.2)
    · simp only [sum_product]; refine S4_cg fun p hp q hq r hr s hs => ?_
      --> p : ℕ;  hp : p < 70;  q : ℕ;  hq : q < 70;  r : ℕ;  hr : r < 70;  s : ℕ;  hs : s < 70
      --> ⊢ … = Y2 p q r s * spinRdm₂ 11 ψ a b (chi p) (chi q) (chi r) (chi s)
      have x := k hp ha; have y := k hq hb; have z := k hr ha; have w := k hs hb
      --> x : so p a < 140 ∧ so p a % 2 = a ∧ so p a / 2 = p
      --> y : so q b < 140 ∧ so q b % 2 = b ∧ so q b / 2 = q
      --> z : so r a < 140 ∧ so r a % 2 = a ∧ so r a / 2 = r
      --> w : so s b < 140 ∧ so s b % 2 = b ∧ so s b / 2 = s
      rw [m2 _ x.1 _ y.1 _ z.1 _ w.1 (by omega) (by omega)]; /-> ⊢ Y2 p q r s * spinRdm₂ 11 ψ (so p a % 2) (so q b % 2) (chi (so p a / 2)) (chi (so q b / 2)) (chi (so r a / 2)) (chi (so s b / 2)) = … -/ simp only [x, y, z, w]
    --> u : (Fin 2 → Space) → ℝ;  hu : Test u;  x✝ : a = b → Pauli 2 u
    --> ⊢ ∑ a ∈ range 70 ×ˢ range 70, ∑ b ∈ range 70 ×ˢ range 70, Y2 a.1 a.2 b.1 b.2 * ((∫ (y : Fin 2 → Space), chi a.1 (y 0) * chi a.2 (y 1) * u y) * ∫ (y : Fin 2 → Space), chi b.1 (y 0) * chi b.2 (y 1) * u y) ≤ ∫ (y : Config 2), WK (y 0 - y 1) * u y ^ 2
    · simp only [sum_product]; /-> ⊢ ∑ x ∈ range 70, ∑ x_1 ∈ range 70, ∑ x_2 ∈ range 70, ∑ x_3 ∈ range 70, Y2 x x_1 x_2 x_3 * ((∫ (y : Fin 2 → Space), chi x (y 0) * chi x_1 (y 1) * u y) * ∫ (y : Fin 2 → Space), chi x_2 (y 0) * chi x_3 (y 1) * u y) ≤ … -/ exact two_body B T hu
  have a := add_spins (A 0 two_pos) (A 1 one_lt_two)
  --> a : ∑ p ∈ range 70, ∑ q ∈ range 70, hS p q * m.γ (so p 0) (so q 0) + ∑ p ∈ range 70, ∑ q ∈ range 70, hS p q * m.γ (so p 1) (so q 1) ≤ ∑ i, ((∫ (x : Config 22), gradSqOf i ψ x) / 2 + ∫ (x : Fin 22 → Space), (0.142 - VV (x i)) * ψ x ^ 2)
  have d := sum_le_sum fun a ha => sum_le_sum fun b hb => D a b (mem_range.1 ha) (mem_range.1 hb)
  --> d : (∑ i ∈ range 2, ∑ i_1 ∈ range 2, S4 fun p q r s => Y2 p q r s * m.Γ (so p i) (so q i_1) (so r i) (so s i_1)) ≤ ∑ i ∈ range 2, ∑ i_1 ∈ range 2, ∑ i with spin 11 i = i, ∑ j with spin 11 j = i_1 ∧ j ≠ i, ∫ (x : Fin 22 → Space), WK (x i - x j) * ψ x ^ 2
  rw [← sum_pairs_by_spin] at d
  --> d : … ≤ ∑ i, ∑ j < i, ((∫ (x : Fin 22 → Space), WK (x i - x j) * ψ x ^ 2) + ∫ (x : Fin 22 → Space), WK (x j - x i) * ψ x ^ 2)
  have w (i j : Fin 22) : (∫ x, WK (x i - x j) * ψ x ^ 2) + ∫ x, WK (x j - x i) * ψ x ^ 2 = 2 * ∫ x, WK (x i - x j) * ψ x ^ 2 := by rw [two_mul]; congr 2; ext x; /-> x : Fin 22 → Space  ⊢ WK (x j - x i) * ψ x ^ 2 = WK (x i - x j) * ψ x ^ 2 -/ rw [WK, WK, norm_sub_rev]
  have y : ∑ a ∈ range 2, ∑ b ∈ range 2, S4 (fun p q r s => Y2 p q r s * m.Γ (so p a) (so q b) (so r a) (so s b)) = 2 * S4 fun p q r s => ZZ p q r s * g2 m p q r s := by
    symm; rw [two_mul]; nth_rw 1 [S12]; nth_rw 1 [S34]; simp only [sum_two, S4_add]; refine S4_cg fun p _ q _ r _ s _ => ?_
    --> p : ℕ;  x✝³ : p < 70;  q : ℕ;  x✝² : q < 70;  r : ℕ;  x✝¹ : r < 70;  s : ℕ;  x✝ : s < 70
    --> ⊢ ZZ q p s r * g2 m q p s r + ZZ p q r s * g2 m p q r s = Y2 p q r s * m.Γ (so p 0) (so q 0) (so r 0) (so s 0) + Y2 p q r s * m.Γ (so p 0) (so q 1) (so r 0) (so s 1) + (Y2 p q r s * m.Γ (so p 1) (so q 0) (so r 1) (so s 0) + Y2 p q r s * m.Γ (so p 1) (so q 1) (so r 1) (so s 1))
    rw [g2_sw m q]; simp only [g2, Y2, sum_two]; ring
  simp only [y, w, ← mul_sum] at d
  --> d : (2 * S4 fun p q r s => ZZ p q r s * g2 m p q r s) ≤ 2 * ∑ i, ∑ i_1 < i, ∫ (x : Fin 22 → Space), WK (x i - x i_1) * ψ x ^ 2
  have i1 (i j : Fin 22) : Integrable fun x => WK (x i - x j) * ψ x ^ 2 := by unfold WK; /-> ⊢ Integrable (fun x => (1 / ‖x i - x j‖ - softCoulomb (1 / √(w0 + w0)) ‖x i - x j‖ + 3e-3) * ψ x ^ 2) volume -/ fun_prop
  have i2 (i : Fin 22) : Integrable fun x => (0.142 - VV (x i)) * ψ x ^ 2 := by unfold VV VA; /-> ⊢ Integrable (fun x => (0.142 - ∑ a ∈ range 5, (nZ a * (1 / ‖x i - pt (nX a)‖) - ∑ k ∈ range 2, qq a k * softCoulomb (1 / √(w0 + wv k)) ‖x i - pt (nX a)‖)) * ψ x ^ 2) volume -/ fun_prop
  have p : ∫ x, (∑ i, (0.142 - VV (x i)) + ∑ i, ∑ j ∈ Iio i, WK (x i - x j) + (elow + cS)) * ψ x ^ 2 ≤ ∫ x, (coulomb nuclei x + nuclearRepulsion nuclei) * ψ x ^ 2 :=
    integral_mono (by unfold VV VA WK; fun_prop) (by fun_prop) fun x => mul_le_mul_of_nonneg_right (pot_ge x) (sq_nonneg _)
  generalize hE : elow + cS = E at p
  --> E : ℝ;  hE : elow + cS = E;  p : ∫ (x : Fin 22 → Space), (… + E) * ψ x ^ 2 ≤ …
  conv_lhs at p => simp only [add_mul, sum_mul]
  --> p : ∫ (x : Fin 22 → Space), ∑ i, (0.142 - VV (x i)) * ψ x ^ 2 + ∑ x_1, ∑ i < x_1, WK (x x_1 - x i) * ψ x ^ 2 + E * ψ x ^ 2 ≤ …
  have j1 (i) := integrable_finsetSum (Iio i) fun j _ => i1 i j
  --> j1 : ∀ (i : Fin 22), Integrable (fun a => ∑ i_1 < i, WK (a i - a i_1) * ψ a ^ 2) volume
  have j2 := integrable_finsetSum univ fun i _ => j1 i; have j3 := integrable_finsetSum univ fun i _ => i2 i
  --> j2 : Integrable (fun a => ∑ i, ∑ i_1 < i, WK (a i - a i_1) * ψ a ^ 2) volume
  --> j3 : Integrable (fun a => ∑ i, (0.142 - VV (a i)) * ψ a ^ 2) volume
  rw [integral_add (j3.fun_add j2) (by fun_prop), integral_add j3 j2, integral_finsetSum _ fun i _ => j1 i, integral_finsetSum _ fun i _ => i2 i, integral_const_mul, n] at p
  --> p : ((∑ i, ∫ (a : Fin 22 → Space), (0.142 - VV (a i)) * ψ a ^ 2) + ∑ i, ∫ (a : Fin 22 → Space), ∑ i_1 < i, WK (a i - a i_1) * ψ a ^ 2) + E * 1 ≤ …
  simp only [integral_finsetSum _ fun j _ => i1 _ j] at p
  --> p : (… + ∑ x, ∑ i < x, ∫ (a : Fin 22 → Space), WK (a x - a i) * ψ a ^ 2) + E * 1 ≤ …
  have z := sos m S
  --> z : 0 ≤ cS + ∑ p ∈ range 70, ∑ q ∈ range 70, hS p q * g1 m p q + S4 fun p q r s => ZZ p q r s * g2 m p q r s
  rw [energy_eq (regular_molecule ..).weight t.trial]
  --> ⊢ elow ≤ ∑ i, (∫ (x : Config 22), gradSqOf i ψ x) / (2 * (molecule 22 11 nuclei).mass i) + ∫ (x : Fin 22 → Space), (molecule 22 11 nuclei).potential x * ψ x ^ 2
  simp only [molecule, mul_one, g1, sum_two, mul_add, sum_add_distrib] at a z ⊢; linarith
end
end

-- Module Cid
section
noncomputable section
open Finset Sum
structure Alg (O V W : Type) [DecidableEq O] [DecidableEq V] [AddCommGroup W] [Module ℝ W] where
  E : O ⊕ V → O ⊕ V → Module.End ℝ W
  z : W
  d : W →ₗ[ℝ] W →ₗ[ℝ] ℝ
  cm p q r s w : E p q (E r s w) = E r s (E p q w) + (if q = r then E p s w else 0) - if p = s then E r q w else 0
  adj p q u w : d (E p q u) w = d u (E q p w)
  sy u w : d u w = d w u
  one : d z z = 1
  v0 p a : E p (inr a) z = 0
  o0 i j : E (inl i) (inl j) z = if i = j then (2:ℝ) • z else 0
namespace Alg
variable {O V W : Type} [DecidableEq O] [DecidableEq V] [Fintype O] [Fintype V] [AddCommGroup W] [Module ℝ W] (m : Alg O V W)
lemma c1 (i q a k w) : m.E (inl i) q (m.E (inr a) (inl k) w) = m.E (inr a) (inl k) (m.E (inl i) q w) + (if q = inr a then (1:ℝ) else 0) • m.E (inl i) (inl k) w - (if i = k then (1:ℝ) else 0) • m.E (inr a) q w := by rw [m.cm]; /-> ⊢ ((… + if q = inr a then (m.E (inl i) (inl k)) w else 0) - if inl i = inl k then (m.E (inr a) q) w else 0) = (m.E (inr a) (inl k)) ((m.E (inl i) q) w) + … - … -/ simp
lemma c2 (b c a k w) : m.E (inr b) (inr c) (m.E (inr a) (inl k) w) = m.E (inr a) (inl k) (m.E (inr b) (inr c) w) + (if c = a then (1:ℝ) else 0) • m.E (inr b) (inl k) w := by rw [m.cm]; /-> ⊢ ((… + if inr c = inr a then (m.E (inr b) (inl k)) w else 0) - if inr b = inl k then (m.E (inr a) (inr c)) w else 0) = (m.E (inr a) (inl k)) ((m.E (inr b) (inr c)) w) + … -/ simp
lemma o1 (i j) : m.E (inl i) (inl j) m.z = (if i = j then (1:ℝ) else 0) • (2:ℝ) • m.z := by rw [m.o0]; /-> ⊢ (if i = j then 2 • m.z else 0) = (if i = j then 1 else 0) • 2 • m.z -/ simp
lemma d0 (a q w) : m.d m.z (m.E (inr a) q w) = 0 := by rw [← m.adj, m.v0]; /-> ⊢ (m.d 0) w = 0 -/ simp
def xx (a : V) (i : O) (b : V) (j : O) := m.E (inr a) (inl i) (m.E (inr b) (inl j) m.z)
def psi (t : V → O → V → O → ℝ) := m.z + ∑ a, ∑ i, ∑ b, ∑ j, t a i b j • m.xx a i b j
def uu (t : V → O → V → O → ℝ) (a i b j) := 4 * (t a i b j + t b j a i) - 2 * (t a j b i + t b i a j)
variable (t : V → O → V → O → ℝ)
macro "nord" : tactic => `(tactic| simp only [c1, c2, o1, v0, d0, one, map_add, map_sub, map_smul, map_zero, smul_zero, zero_smul, add_zero, zero_add, sub_zero, inr.injEq, reduceCtorEq, if_false, smul_eq_mul, mul_zero, sub_self])
lemma dpsi (w) : m.d (m.psi t) w = m.d m.z w + ∑ a, ∑ i, ∑ b, ∑ j, t a i b j * m.d m.z (m.E (inl j) (inr b) (m.E (inl i) (inr a) w)) := by simp [psi, xx, m.adj]
lemma p0 : m.d (m.psi t) m.z = 1 := by rw [dpsi]; nord; /-> ⊢ 1 + ∑ x, ∑ x, ∑ x, ∑ x, 0 = 1 -/ simp
lemma p1 (a i) : m.d (m.psi t) (m.E (inr a) (inl i) m.z) = 0 := by rw [dpsi]; nord; /-> ⊢ ∑ x, ∑ x, ∑ x, ∑ x, 0 = 0 -/ simp
lemma p2 (a i b j) : m.d (m.psi t) (m.E (inr a) (inl i) (m.E (inr b) (inl j) m.z)) = uu t a i b j := by
  rw [dpsi]; nord; simp only [mul_add, mul_sub, sum_add_distrib, sum_sub_distrib, mul_zero, sum_const_zero]; simp [uu]; /-> ⊢ t b j a i * (2 * 2) + (t a i b j * (2 * 2) - t a j b i * 2) - t b i a j * 2 = 4 * (t a i b j + t b j a i) - 2 * (t a j b i + t b i a j) -/ ring
lemma p3 (a i b j c k) : m.d (m.psi t) (m.E (inr a) (inl i) (m.E (inr b) (inl j) (m.E (inr c) (inl k) m.z))) = 0 := by rw [dpsi]; nord; simp
lemma p4 (a i b j c k e l) : m.d (m.psi t) (m.E (inr a) (inl i) (m.E (inr b) (inl j) (m.E (inr c) (inl k) (m.E (inr e) (inl l) m.z)))) = 0 := by rw [dpsi]; nord; simp
variable (h : O ⊕ V → O ⊕ V → ℝ) (g : O ⊕ V → O ⊕ V → O ⊕ V → O ⊕ V → ℝ)
def ham : Module.End ℝ W := ∑ p, ∑ q, h p q • m.E p q + ∑ p, ∑ q, ∑ r, ∑ s, g p q r s • (m.E p q * m.E r s)
macro "cid" : tactic => `(tactic| (
  simp only [ham, xx, LinearMap.add_apply, LinearMap.sum_apply, LinearMap.smul_apply, Module.End.mul_apply, map_add, map_sum, map_smul, Fintype.sum_sum_type, sum_add_distrib]
  nord
  simp only [p0, p1, p2, p3, p4, mul_add, mul_sub, sum_add_distrib, sum_sub_distrib, mul_zero, sum_const_zero, add_zero, zero_add]
  simp only [ite_mul, mul_ite, one_mul, mul_one, zero_mul, mul_zero, sum_ite_irrel, sum_const_zero, sum_ite_eq, sum_ite_eq', mem_univ, if_true, add_zero, zero_add, sub_zero, zero_sub, neg_zero]))

def ez := ∑ i, (2 * h (inl i) (inl i) + ∑ j, 4 * g (inl i) (inl i) (inl j) (inl j) + ∑ c, 2 * g (inl i) (inr c) (inr c) (inl i))
def fk (p q : O ⊕ V) := h p q + ∑ l, (4 * g p q (inl l) (inl l) - g p (inl l) (inl l) q) + ∑ c, g p (inr c) (inr c) q
def rho (u : V → O → V → O → ℝ) (a i b j) := ∑ c, fk h g (inr c) (inr a) * u c i b j - ∑ k, fk h g (inl i) (inl k) * u a k b j
  + ∑ k, ∑ l, g (inl i) (inl k) (inl j) (inl l) * u a k b l + ∑ c, ∑ d, g (inr c) (inr a) (inr d) (inr b) * u c i d j
  + 2 * ∑ c, ∑ k, ((2 * g (inl i) (inr a) (inr c) (inl k) - g (inr c) (inr a) (inl i) (inl k)) * u c k b j - g (inl j) (inr a) (inr c) (inl k) * u c k b i - g (inr c) (inr a) (inl j) (inl k) * u c i b k)
  + (4 * g (inl i) (inr a) (inl j) (inr b) - 2 * g (inl i) (inr b) (inl j) (inr a))
lemma h0 : m.d (m.psi t) (m.ham h g m.z) = ez h g + ∑ a, ∑ i, ∑ b, ∑ j, g (inr a) (inl i) (inr b) (inl j) * uu t a i b j := by
  cid; simp only [ez, sum_add_distrib, ← sum_mul, ← mul_sum]; ring
lemma h2 (gs : ∀ p q r s, g p q r s = g r s p q) (a i b j) : m.d (m.psi t) (m.ham h g (m.xx a i b j)) = ez h g * uu t a i b j + rho h g (uu t) a i b j + rho h g (uu t) b j a i := by
  have us (a i b j) : uu t a i b j = uu t b j a i := by unfold uu; /-> ⊢ 4 * (t a i b j + t b j a i) - 2 * (t a j b i + t b i a j) = 4 * (t b j a i + t a i b j) - 2 * (t b i a j + t a j b i) -/ ring
  cid; generalize uu t = u at us ⊢
  --> u : V → O → V → O → ℝ;  us : ∀ (a : V) (i : O) (b : V) (j : O), u a i b j = u b j a i  ⊢ (long)
  have c (f : O → V → ℝ) : ∑ k, ∑ c, f k c = ∑ c, ∑ k, f k c := sum_comm
  have e1 (i a) (f : V → O → ℝ) : ∑ c, ∑ k, g (inr c) (inl k) (inl i) (inr a) * f c k = ∑ c, ∑ k, g (inl i) (inr a) (inr c) (inl k) * f c k := by simp only [gs (inr _) (inl _) (inl _) (inr _)]
  have e2 (i) (f : O → ℝ) : ∑ l, ∑ k, g (inl l) (inl l) (inl i) (inl k) * f k = ∑ k, ∑ l, g (inl i) (inl k) (inl l) (inl l) * f k := by rw [sum_comm]; congr! 3; /-> a✝¹ : x✝¹ ∈ univ;  a✝ : x✝ ∈ univ  ⊢ g (inl x✝) (inl x✝) (inl i) (inl x✝¹) = g (inl i) (inl x✝¹) (inl x✝) (inl x✝) -/ apply gs
  have e3 (i) (f : O → ℝ) : ∑ l, ∑ k, g (inl l) (inl k) (inl i) (inl l) * f k = ∑ k, ∑ l, g (inl i) (inl l) (inl l) (inl k) * f k := by rw [sum_comm]; congr! 3; /-> a✝¹ : x✝¹ ∈ univ;  a✝ : x✝ ∈ univ  ⊢ g (inl x✝) (inl x✝¹) (inl i) (inl x✝) = g (inl i) (inl x✝) (inl x✝) (inl x✝¹) -/ apply gs
  have e4 (a) (f : V → ℝ) : ∑ c, ∑ l, g (inl l) (inr a) (inr c) (inl l) * f c = ∑ c, ∑ l, g (inr c) (inl l) (inl l) (inr a) * f c := by congr! 3; /-> a✝¹ : x✝¹ ∈ univ;  a✝ : x✝ ∈ univ  ⊢ g (inl x✝) (inr a) (inr x✝¹) (inl x✝) = g (inr x✝¹) (inl x✝) (inl x✝) (inr a) -/ apply gs
  simp only [rho, fk, ez, add_mul, sub_mul, sum_mul, sum_add_distrib, sum_sub_distrib, c, e1, e2, e3, e4, gs (inl _) (inl _) (inr _) (inr _), us b j a i]
  have u1 (c k) : u c k a i = u a i c k := us ..
  have e5 : ∑ k, ∑ l, g (inl j) (inl k) (inl i) (inl l) * u b k a l = ∑ k, ∑ l, g (inl j) (inl k) (inl i) (inl l) * u a l b k := by congr! 3; /-> a✝¹ : x✝¹ ∈ univ;  a✝ : x✝ ∈ univ  ⊢ u b x✝¹ a x✝ = u a x✝ b x✝¹ -/ apply us
  have e6 : ∑ c, ∑ d, g (inr c) (inr b) (inr d) (inr a) * u c j d i = ∑ c, ∑ d, g (inr c) (inr b) (inr d) (inr a) * u d i c j := by congr! 3; /-> a✝¹ : x✝¹ ∈ univ;  a✝ : x✝ ∈ univ  ⊢ u x✝¹ j x✝ i = u x✝ i x✝¹ j -/ apply us
  have e7 : ∑ c, ∑ k, g (inr c) (inr b) (inl i) (inl k) * u c j a k = ∑ c, ∑ k, g (inr c) (inr b) (inl i) (inl k) * u a k c j := by congr! 3; /-> a✝¹ : x✝¹ ∈ univ;  a✝ : x✝ ∈ univ  ⊢ u x✝¹ j a x✝ = u a x✝ x✝¹ j -/ apply us
  rw [e5, e6, e7]; simp only [u1]
  simp only [mul_assoc, mul_left_comm _ (2:ℝ), ← mul_sum]
  have := gs
  --> this : ∀ (p q r s : O ⊕ V), g p q r s = g r s p q  ⊢ (long)
  ring
lemma norm_psi : m.d (m.psi t) (m.psi t) = 1 + ∑ a, ∑ i, ∑ b, ∑ j, t a i b j * uu t a i b j := by
  nth_rw 2 [psi]; /-> ⊢ (m.d (m.psi t)) (m.z + ∑ a, ∑ i, ∑ b, ∑ j, t a i b j • m.xx a i b j) = … -/ simp [p0, xx, p2]
lemma en_psi (gs : ∀ p q r s, g p q r s = g r s p q) : m.d (m.psi t) (m.ham h g (m.psi t)) = ez h g + ∑ a, ∑ i, ∑ b, ∑ j, (g (inr a) (inl i) (inr b) (inl j) * uu t a i b j + t a i b j * (ez h g * uu t a i b j + rho h g (uu t) a i b j + rho h g (uu t) b j a i)) := by
  nth_rw 2 [psi]; /-> ⊢ (m.d (m.psi t)) ((m.ham h g) (m.z + ∑ a, ∑ i, ∑ b, ∑ j, t a i b j • m.xx a i b j)) = … -/ simp only [map_add, map_sum, map_smul, smul_eq_mul, h0, m.h2 t h g gs, sum_add_distrib, add_assoc]
end Alg
end
end

-- Module Up
def Up.Facts : Prop :=
  (((Numerics.«nu») ≤ (150 : ℕ)) ∧ (Numerics.«nm» ≤ (150 : ℕ))) ∧
  (∀ «i» : ℕ, «i» < Numerics.«nm» → ((0 : ℝ) < (Numerics.«Wu» «i» «i»))) ∧
  True
section
noncomputable section
open QM Finset Real Numerics
set_option maxHeartbeats 400000
attribute [local irreducible] pa pb
open CI Sum
def EE (p q : ℕ) : Module.End ℝ CI.Vec := ∑ s ∈ range 2, cre (2 * p + s) * ann (2 * q + s)
lemma EE_ap (p q w) : EE p q w = ∑ s ∈ range 2, cre (2 * p + s) (ann (2 * q + s) w) := by simp [EE]
lemma sp2 (f : ℕ → CI.Vec) : ∑ i ∈ range 2, f i = f 0 + f 1 := by simp [sum_range_succ]
lemma ee_cm (p q r s) (w : CI.Vec) : cre p (ann q (cre r (ann s w))) = (if q = r then cre p (ann s w) else 0) + cre p (cre r (ann s (ann q w))) := by
  rw [ann_cre, ann_ann q s]; split_ifs <;> simp
lemma EE_mul (p q r s w) : EE p q (EE r s w) = (if q = r then EE p s w else 0) + ∑ a ∈ range 2, ∑ b ∈ range 2, cre (2*p+a) (cre (2*r+b) (ann (2*s+b) (ann (2*q+a) w))) := by
  have a (q r : ℕ) : 2 * q ≠ 2 * r + 1 := by omega
  simp only [EE_ap, sp2, map_add, ee_cm]; simp [a, (a _ _).symm]; split_ifs <;> abel
abbrev Ix := Fin 11 ⊕ Fin nv
def ixn : Ix → ℕ := Sum.elim (fun i => i) fun a => 11 + a
lemma ixn_lt (p) : ixn p < nm := by rcases p with p | p <;> simp only [ixn, nm, elim_inl, elim_inr] <;> omega
lemma ixn_eq (p q) : ixn p = ixn q ↔ p = q := by rcases p with p | p <;> rcases q with q | q <;> simp [ixn] <;> omega
lemma ixn_sum (f : ℕ → ℝ) : ∑ p ∈ range nm, f p = ∑ p, f (ixn p) := by rw [nm, sum_range_add, Fintype.sum_sum_type, sum_range, sum_range]; /-> ⊢ ∑ i, f ↑i + ∑ i, f (11 + ↑i) = ∑ a₁, f (ixn (inl a₁)) + ∑ a₂, f (ixn (inr a₂)) -/ rfl
lemma dot_cre' {M p} (h : p < M) (u v) : dot M u (cre p v) = dot M (ann p u) v := by rw [dot_comm, dot_cre h, dot_comm]
lemma ix2 (p) {s} (h : s ∈ range 2) : 2 * ixn p + s < 2 * nm := by have := ixn_lt p; have := mem_range.1 h; /-> this✝ : ixn p < nm;  this : s < 2 -/ omega
lemma occ_sub : range 22 ⊆ range (2 * nm) := range_subset_range.2 (by unfold nm; /-> ⊢ 22 ≤ 2 * (11 + nv) -/ omega)
def alg : Alg (Fin 11) (Fin nv) CI.Vec where
  E p q := EE (ixn p) (ixn q)
  z := basis (range 22)
  d := dot (2 * nm)
  cm p q r s w := by
    --> ⊢ (EE (ixn p) (ixn q)) ((EE (ixn r) (ixn s)) w) = ((EE (ixn r) (ixn s)) ((EE (ixn p) (ixn q)) w) + if q = r then (EE (ixn p) (ixn s)) w else 0) - if p = s then (EE (ixn r) (ixn q)) w else 0
    rw [EE_mul, EE_mul, sum_comm]; simp only [ixn_eq, @eq_comm _ s p]
    --> ⊢ (if q = r then (EE (ixn p) (ixn s)) w else 0) + ∑ y ∈ range 2, ∑ x ∈ range 2, (cre (2 * ixn p + x)) ((cre (2 * ixn r + y)) ((ann (2 * ixn s + y)) ((ann (2 * ixn q + x)) w))) = ((if p = s then (EE (ixn r) (ixn q)) w else 0) + ∑ a ∈ range 2, ∑ b ∈ range 2, (cre (2 * ixn r + a)) ((cre (2 * ixn p + b)) ((ann (2 * ixn q + b)) ((ann (2 * ixn s + a)) w))) + …) - …
    have sw (p r s q w) : cre p (cre r (ann s (ann q w))) = cre r (cre p (ann q (ann s w))) := by rw [cre_cre, ann_ann]; /-> ⊢ -(cre r) ((cre p) (-(ann q) ((ann s) w))) = (cre r) ((cre p) ((ann q) ((ann s) w))) -/ simp
    rw [sum_congr rfl fun _ _ => sum_congr rfl fun _ _ => sw ..]; /-> ⊢ … + ∑ x ∈ range 2, ∑ x_1 ∈ range 2, (cre (2 * ixn r + x)) ((cre (2 * ixn p + x_1)) ((ann (2 * ixn q + x_1)) ((ann (2 * ixn s + x)) w))) = … -/ abel
  adj p q u w := by
    --> ⊢ ((dot (2 * nm)) ((EE (ixn p) (ixn q)) u)) w = ((dot (2 * nm)) u) ((EE (ixn q) (ixn p)) w)
    simp only [EE_ap, map_sum, LinearMap.sum_apply]; /-> ⊢ ∑ d ∈ range 2, ((dot (2 * nm)) ((cre (2 * ixn p + d)) ((ann (2 * ixn q + d)) u))) w = ∑ x ∈ range 2, ((dot (2 * nm)) u) ((cre (2 * ixn q + x)) ((ann (2 * ixn p + x)) w)) -/ exact sum_congr rfl fun s h => by rw [dot_cre (ix2 p h), dot_cre' (ix2 q h)]
  sy := dot_comm
  one := by rw [dot_basis occ_sub]; /-> ⊢ basis (range 22) (range 22) = 1 -/ simp [basis]
  v0 p a := by
    --> ⊢ (EE (ixn p) (ixn (inr a))) (basis (range 22)) = 0
    rw [EE_ap]; refine sum_eq_zero fun s _ => ?_; /-> s : ℕ;  x✝ : s ∈ range 2  ⊢ (cre (2 * ixn p + s)) ((ann (2 * ixn (inr a) + s)) (basis (range 22))) = 0 -/ rw [ann_basis, if_neg (by simp [ixn]; omega), map_zero]
  o0 i j := by
    --> ⊢ (EE (ixn (inl i)) (ixn (inl j))) (basis (range 22)) = if i = j then 2 • basis (range 22) else 0
    have k (p q) (h : p < 22) : cre p (ann q (basis (range 22))) = if q = p then basis (range 22) else 0 := by
      have := ann_cre q p (basis (range 22)); rw [cre_basis, if_pos (mem_range.2 h), map_zero] at this; /-> this : 0 = (if q = p then basis (range 22) else 0) - (cre p) ((ann q) (basis (range 22))) -/ exact (sub_eq_zero.1 this.symm).symm
    simp only [EE_ap, sp2, ixn, elim_inl]; rw [k _ _ (by omega), k _ _ (by omega)]; /-> ⊢ ((if 2 * ↑j + 0 = 2 * ↑i + 0 then basis (range 22) else 0) + if 2 * ↑j + 1 = 2 * ↑i + 1 then basis (range 22) else 0) = … -/ split_ifs <;> first | omega | simp [two_smul]
lemma psi_mem (t) : alg.psi t ∈ sector (2 * nm) (· % 2) 11 11 := by
  have z : alg.z ∈ sector (2 * nm) (· % 2) 11 11 := basis_mem ⟨occ_sub, by decide⟩
  have e (p q w) (h : w ∈ sector (2 * nm) (· % 2) 11 11) : alg.E p q w ∈ sector (2 * nm) (· % 2) 11 11 := by
    change EE _ _ _ ∈ _; rw [EE_ap]; /-> ⊢ ∑ s ∈ range 2, (cre (2 * ixn p + s)) ((ann (2 * ixn q + s)) w) ∈ sector (2 * nm) (fun x => x % 2) 11 11 -/ exact sum_mem fun s hs => excite_mem h (ix2 p hs) (by simp)
  exact add_mem z (sum_mem fun _ _ => sum_mem fun _ _ => sum_mem fun _ _ => sum_mem fun _ _ => Submodule.smul_mem _ _ (e _ _ _ (e _ _ _ z)))
lemma sum_dbl (n) (f : ℕ → ℝ) : ∑ p ∈ range (2 * n), f p = ∑ p ∈ range n, (f (2 * p) + f (2 * p + 1)) := …  -- left out, as it's much like another proof
lemma elem_eq (c) (h : ℕ → ℕ → ℝ) (g : ℕ → ℕ → ℕ → ℕ → ℝ) (v) : element (2 * nm) (· % 2) c (fun p q => h (p/2) (q/2)) (fun p q r s => g (p/2) (q/2) (r/2) (s/2)) v v =
    c * alg.d v v + alg.d v (alg.ham (fun p q => h (ixn p) (ixn q) - ∑ r, g (ixn p) (ixn r) (ixn r) (ixn q) / 2) (fun p q r s => g (ixn p) (ixn q) (ixn r) (ixn s) / 2) v) := by
  have a (p : ℕ) : 2 * p % 2 = 0 ∧ (2 * p + 1) % 2 = 1 ∧ 2 * p / 2 = p ∧ (2 * p + 1) / 2 = p := by omega
  have d0 (p) := dot_cre' (ix2 p (s := 0) (by simp)); have d1 (p) := dot_cre' (ix2 p (s := 1) (by simp)); simp only [add_zero] at d0
  --> d1 : ∀ (p : Ix) (u v : Vec), ((dot (2 * nm)) u) ((cre (2 * ixn p + 1)) v) = ((dot (2 * nm)) ((ann (2 * ixn p + 1)) u)) v
  --> d0 : ∀ (p : Ix) (u v : Vec), ((dot (2 * nm)) u) ((cre (2 * ixn p)) v) = ((dot (2 * nm)) ((ann (2 * ixn p)) u)) v
  have k : ∑ p, ∑ q, ∑ r, ∑ s, g (ixn p) (ixn q) (ixn r) (ixn s) / 2 * dot (2 * nm) v (if q = r then EE (ixn p) (ixn s) v else 0) = ∑ p, ∑ q, (∑ r, g (ixn p) (ixn r) (ixn r) (ixn q) / 2) * dot (2 * nm) v (EE (ixn p) (ixn q) v) := by
    simp only [apply_ite (dot _ v), map_zero, mul_ite, mul_zero, sum_ite_irrel, sum_const_zero, sum_ite_eq, mem_univ, if_true, sum_mul]; /-> ⊢ ∑ x, ∑ x_1, ∑ x_2, g (ixn x) (ixn x_1) (ixn x_1) (ixn x_2) / 2 * ((dot (2 * nm)) v) ((EE (ixn x) (ixn x_2)) v) = ∑ x, ∑ x_1, ∑ i, g (ixn x) (ixn i) (ixn i) (ixn x_1) / 2 * ((dot (2 * nm)) v) ((EE (ixn x) (ixn x_1)) v) -/ exact sum_congr rfl fun _ _ => sum_comm
  simp only [Alg.ham, alg, LinearMap.add_apply, LinearMap.sum_apply, LinearMap.smul_apply, Module.End.mul_apply, EE_mul, sp2, ixn_eq]
  simp only [map_add, map_sum, map_smul, smul_eq_mul, mul_add, sum_add_distrib, k, sub_mul, sum_sub_distrib]
  simp only [element, sum_dbl, a, and_true, and_false, one_ne_zero, zero_ne_one, if_true, if_false, zero_mul, add_zero, zero_add, sum_const_zero]
  simp only [ixn_sum, EE_ap, sp2, add_zero, map_add, d0, d1, mul_add, sum_add_distrib, div_mul_eq_mul_div, ← sum_div]; ring
def gU (i : ℕ) : Ga := ⟨gu i, by simp [gu, exp_pos]⟩
lemma upper (B : Base.Facts) (F : Up.Facts) {E} (h : uen < E * unorm) : quantity < E := by
  simp only [Up.Facts, and_true] at F
  --> F : (nu ≤ 150 ∧ nm ≤ 150) ∧ ∀ i < nm, 0 < Wu i i
  let φ (p) := cmb nu gU (Uu p)
  have o : Orbitals nm φ := orbitals_of_gramSchmidt (M := nu) (b := fun i => (gU i).f) (U := Uu) (fun _ _ => Ga.trial _) Su Cu Wu (fun _ _ _ _ => Ga.ov _ _) (fun j _ i _ => by rw [Wu]) (fun i p => by rw [Uu]) F.2
  have s := CI.SpinOrbitals.interleave (φ := fun _ => φ) fun _ _ => o
  --> s : CI.SpinOrbitals (2 * nm) (fun x => x % 2) fun p => φ (p / 2)
  let t (a : Fin nv) (i : Fin 11) (b : Fin nv) (j : Fin 11) := tt a i b j
  have m := psi_mem t
  --> m : alg.psi t ∈ sector (2 * nm) (fun x => x % 2) 11 11
  have g (p q r s) : ∫ y, ∫ z, (φ (ixn p) * φ (ixn q)) y * (φ (ixn r) * φ (ixn s)) z / ‖y - z‖ = U5 (ixn p) (ixn q) (ixn r) (ixn s) := by
    have l (p) := (ixn_lt p).trans_le F.1.2
    --> l : ∀ (p : Ix), ixn p < 150
    have := eri_eq nu gU Uu cf B F.1.1 (K := fun x => 1 / ‖x‖) (by fun_prop) Ga.coul (l p) (l q) (l r) (l s)
    --> this : ∫ (x : Space) (y : Space), cmb nu gU (Uu (ixn p)) x * cmb nu gU (Uu (ixn q)) x * (cmb nu gU (Uu (ixn r)) y * cmb nu gU (Uu (ixn s)) y) * (1 / ‖x - y‖) = tT4 nu gU Uu cf (pk (ixn r) (ixn s)) (pk (ixn p) (ixn q)) + tT4 nu gU Uu cf (pk (ixn p) (ixn q)) (pk (ixn r) (ixn s))
    simp only [mul_one_div] at this; /-> this : ∫ (x : Space) (y : Space), … / ‖x - y‖ = … -/ exact this
  have w : Weight fun y : Space => -∑ a ∈ range 5, nZ a * (1 / ‖y - pt (nX a)‖) := by fun_prop
  have h1 (p q) : form₁ (fun y => -(nuclei.map fun n => n.1 / ‖y - n.2‖).sum) (φ p) (φ q) = ∑ i ∈ range nu, ∑ j ∈ range nu, Uu p i * ha i j * Uu q j := by
    simp only [nuc_sum, φ]; unfold cmb; rw [form₁_sum_sum w _ _ _ _ (fun _ _ => Ga.trial _) (fun _ _ => Ga.trial _)]
    --> ⊢ ∑ i ∈ range nu, ∑ j ∈ range nu, Uu p i * form₁ (fun y => -∑ a ∈ range 5, nZ a * (1 / ‖y - pt (nX a)‖)) (gU i).f (gU j).f * Uu q j = …
    refine sum_congr rfl fun i _ => sum_congr rfl fun j _ => congrArg (_ * · * _) ?_
    --> i : ℕ;  x✝¹ : i ∈ range nu;  j : ℕ;  x✝ : j ∈ range nu
    --> ⊢ form₁ (fun y => -∑ a ∈ range 5, nZ a * (1 / ‖y - pt (nX a)‖)) (gU i).f (gU j).f = ha i j
    rw [Ga.form _ _ w]; simp only [neg_mul, sum_mul, mul_assoc]; isplit; simp only [Ga.coul]; /-> ⊢ ke ((gU i).c 3 + (gU j).c 3) (d2 (gU i).c (gU j).c) + ovl (gU i).c (gU j).c * -∑ x ∈ range 5, nZ x * cf (((gU i).mix (gU j)).c 3) (d2 ((gU i).mix (gU j)).c (nX x)) = ha i j -/ rfl
  have n : alg.d (alg.psi t) (alg.psi t) = unorm := by rw [Alg.norm_psi]; simp only [unorm, sum_range]; /-> ⊢ 1 + ∑ a, ∑ i, ∑ b, ∑ j, t a i b j * Alg.uu t a i b j = 1 + ∑ i, ∑ i_1, ∑ i_2, ∑ i_3, tt ↑i ↑i_1 ↑i_2 ↑i_3 * ut ↑i ↑i_1 ↑i_2 ↑i_3 -/ rfl
  refine (regular_molecule 22 11 nuclei).groundEnergy_lt ((smoothable_pauli 11).admits (trial_wave (N := 22) (up := 11) (v := alg.psi t) s) pauli_wave) ?_
  --> ⊢ (molecule 22 11 nuclei).energy (wave 22 11 (2 * nm) (fun x => x % 2) (fun p => φ (p / 2)) (alg.psi t)) < E * ∫ (x : Config 22), wave 22 11 (2 * nm) (fun x => x % 2) (fun p => φ (p / 2)) (alg.psi t) x ^ 2
  simp only [sq]; rw [overlap_wave s rfl m m, ← form_self, element_wave (elements_molecule 22 11 nuclei) s rfl m m]
  --> ⊢ element (2 * nm) (fun x => x % 2) (nuclearRepulsion nuclei) (fun p q => form₁ (fun y => -(List.map (fun n => n.1 / ‖y - n.2‖) nuclei).sum) (φ (p / 2)) (φ (q / 2))) (fun p q r s => ∫ (y : Space) (z : Space), (φ (p / 2) * φ (q / 2)) y * (φ (r / 2) * φ (s / 2)) z / ‖y - z‖) (alg.psi t) (alg.psi t) < E * ((dot (2 * nm)) (alg.psi t)) (alg.psi t)
  refine lt_of_eq_of_lt ((elem_eq _ (fun p q => form₁ _ (φ p) (φ q)) (fun p q r s => ∫ y, ∫ z, (φ p * φ q) y * (φ r * φ s) z / ‖y - z‖) _).trans ?_) (n.symm ▸ h : uen < E * alg.d _ _)
  --> ⊢ nuclearRepulsion nuclei * (alg.d (alg.psi t)) (alg.psi t) + (alg.d (alg.psi t)) ((alg.ham (fun p q => form₁ … (φ (ixn p)) (φ (ixn q)) - ∑ r, (∫ (y : Space) (z : Space), (φ (ixn p) * φ (ixn r)) y * (φ (ixn r) * φ (ixn q)) z / ‖y - z‖) / 2) fun p q r s => (∫ (y : Space) (z : Space), (φ (ixn p) * φ (ixn q)) y * (φ (ixn r) * φ (ixn s)) z / ‖y - z‖) / 2) (alg.psi t)) = uen
  have k (p q) : ∑ i ∈ range nu, ∑ j ∈ range nu, Uu p i * ha i j * Uu q j - ∑ r, U5 p (ixn r) (ixn r) q / 2 = hu p q := by rw [hu, ixn_sum]
  simp only [g, h1, k]; rw [n, enuc_eq, Alg.en_psi _ _ _ _ fun _ _ _ _ => by unfold U5; /-> x✝³ x✝² x✝¹ x✝ : Fin 11 ⊕ Fin nv  ⊢ (U4 (pk (ixn x✝¹) (ixn x✝)) (pk (ixn x✝³) (ixn x✝²)) + U4 (pk (ixn x✝³) (ixn x✝²)) (pk (ixn x✝¹) (ixn x✝))) / 2 = (U4 (pk (ixn x✝³) (ixn x✝²)) (pk (ixn x✝¹) (ixn x✝)) + U4 (pk (ixn x✝¹) (ixn x✝)) (pk (ixn x✝³) (ixn x✝²))) / 2 -/ rw [add_comm]]
  have e0 : ezz = Alg.ez (fun p q => hu (ixn p) (ixn q)) (fun p q r s => U5 (ixn p) (ixn q) (ixn r) (ixn s) / 2) := by simp only [ezz, sum_range]; /-> ⊢ ∑ i, (2 * hu ↑i ↑i + ∑ i_1, 4 * gg ↑i ↑i ↑i_1 ↑i_1 + ∑ i_1, 2 * gg (↑i) (11 + ↑i_1) (11 + ↑i_1) ↑i) = … -/ rfl
  have e1 (a : Fin nv) (i : Fin 11) (b : Fin nv) (j : Fin 11) : rh a b i j = Alg.rho (fun p q => hu (ixn p) (ixn q)) (fun p q r s => U5 (ixn p) (ixn q) (ixn r) (ixn s) / 2) (Alg.uu t) a i b j := by simp only [rh, sum_range]; simp only [fkk, sum_range]; rfl
  simp only [uen, sum_range]; simp only [e0, e1]; rfl
end
end

-- Module Main
def Main.Facts : Prop :=
  ((-(159.415 : ℝ)) ≤ (Numerics.«elow»)) ∧
  (Numerics.«uen» < ((-(155.579 : ℝ)) * Numerics.«unorm»)) ∧
  True
theorem Facts.Base (h : _root_.Facts) : Base.Facts :=
  ⟨h.1, trivial⟩
theorem Facts.Mul (h : _root_.Facts) : Mul.Facts :=
  ⟨h.2.1, h.2.2.1, h.2.2.2.1, trivial⟩
theorem Facts.Cell (h : _root_.Facts) : Cell.Facts := …  -- left out, as it's much like another proof
theorem Facts.One (h : _root_.Facts) : One.Facts :=
  ⟨h.2.2.2.2.2.2.2.2.2.1, h.2.2.2.2.2.2.2.2.2.2.1, h.2.2.2.2.2.2.2.2.2.2.2.1, trivial⟩
theorem Facts.Sos (h : _root_.Facts) : Sos.Facts :=
  ⟨h.2.2.2.2.2.2.2.2.2.2.2.2.1, h.2.2.2.2.2.2.2.2.2.2.2.2.2.1, trivial⟩
theorem Facts.Two (h : _root_.Facts) : Two.Facts := …  -- left out, as it's much like another proof
theorem Facts.Low (h : _root_.Facts) : Low.Facts := …  -- left out, as it's much like another proof
theorem Facts.Up (h : _root_.Facts) : Up.Facts := …  -- left out, as it's much like another proof
theorem Facts.Main (h : _root_.Facts) : Main.Facts := …  -- left out, as it's much like another proof
section
theorem main : Facts → Claim (-159.415) ∧ ¬Claim (-155.579) := fun h => by
  --> ⊢ Claim (-159.415) ∧ ¬Claim (-155.579)
  have m := h.Main
  --> m : Main.Facts
  simp only [Main.Facts, and_true] at m
  --> m : -159.415 ≤ Numerics.elow ∧ Numerics.uen < -155.579 * Numerics.unorm
  exact ⟨m.1.trans (lower h.Base h.Mul h.Cell h.One h.Sos h.Two h.Low), not_le.2 (upper h.Base h.Up m.2)⟩
end
```
